# Energy of LiN⁶⁺ with its nuclei 2.1 bohr apart: bounds proved in Lean

## Problem

I want rigorous lower and upper bounds on the ground-state energy of LiN⁶⁺ with its nuclei 2.1 bohr apart, in hartree. It has 4 electrons, whose total spin is free. The Hamiltonian is the nonrelativistic Coulomb one, with fixed point nuclei, and the energy includes their repulsion. The Lean file below gives their positions in bohr.

## Result

The exact value is between -49.9299521 and -49.92684. The bounds differ by 0.0062% of the size of the lower one.

## The claim in Lean 4

```lean
import Mathlib

open MeasureTheory

abbrev Space := EuclideanSpace ℝ (Fin 3)

/-- `N` quantum particles: their masses, their potential energy, and a condition on their wave function. -/
structure Particles (N : ℕ) where
  mass : Fin N → ℝ
  potential : (Fin N → Space) → ℝ
  Allowed : ((Fin N → Space) → ℝ) → Prop

def Particles.IsState {N : ℕ} (S : Particles N) (ψ : (Fin N → Space) → ℝ) : Prop :=
  ContDiff ℝ (⊤ : ℕ∞) ψ ∧ HasCompactSupport ψ ∧ S.Allowed ψ ∧ ∫ x, ψ x ^ 2 = 1

noncomputable def kinetic {N : ℕ} (mass : Fin N → ℝ) (ψ : (Fin N → Space) → ℝ)
    (x : Fin N → Space) : ℝ :=
  ∑ i, ∑ k, fderiv ℝ ψ x (Pi.single i (EuclideanSpace.single k 1)) ^ 2 / (2 * mass i)

noncomputable def Particles.energy {N : ℕ} (S : Particles N) (ψ : (Fin N → Space) → ℝ) : ℝ :=
  ∫ x, (kinetic S.mass ψ x + S.potential x * ψ x ^ 2)

noncomputable def Particles.groundEnergy {N : ℕ} (S : Particles N) : ℝ :=
  sInf (S.energy '' {ψ | S.IsState ψ})

/-- The Pauli principle for electrons, of which the first `up` have spin up and the rest spin down. -/
def Pauli {N : ℕ} (up : ℕ) (ψ : (Fin N → Space) → ℝ) : Prop :=
  ∀ i j : Fin N, i ≠ j → (i.val < up ↔ j.val < up) → ∀ x, ψ (x ∘ Equiv.swap i j) = -ψ x

/-- The Coulomb energy of electrons at `x`, among nuclei given as (charge, position). -/
noncomputable def coulomb {N : ℕ} (nuclei : List (ℝ × Space)) (x : Fin N → Space) : ℝ :=
  ∑ i, ((∑ j ∈ Finset.Iio i, 1 / ‖x i - x j‖) - (nuclei.map fun n => n.1 / ‖x i - n.2‖).sum)

/-- The Coulomb repulsion of the nuclei, with each pair counted once. -/
noncomputable def nuclearRepulsion : List (ℝ × Space) → ℝ
  | [] => 0
  | n :: rest => (rest.map fun m => n.1 * m.1 / ‖n.2 - m.2‖).sum + nuclearRepulsion rest

/-- `N` electrons, `up` of them with spin up, among fixed nuclei. -/
noncomputable def molecule (N up : ℕ) (nuclei : List (ℝ × Space)) : Particles N where
  mass _ := 1
  potential x := coulomb nuclei x + nuclearRepulsion nuclei
  Allowed := Pauli up

/-- The same particles, with a further condition on their wave function. -/
def Particles.restrict {N : ℕ} (S : Particles N) (P : ((Fin N → Space) → ℝ) → Prop) : Particles N :=
  { S with Allowed := fun ψ => S.Allowed ψ ∧ P ψ }

/-- The same particles, with `V` added to their potential energy. -/
def Particles.perturb {N : ℕ} (S : Particles N) (V : (Fin N → Space) → ℝ) : Particles N :=
  { S with potential := fun x => S.potential x + V x }

/-- The energy levels, by the min-max principle. They are counted from 0, with multiplicity. -/
noncomputable def Particles.level {N : ℕ} (S : Particles N) (k : ℕ) : ℝ :=
  sInf {E | ∃ ψ : Fin (k + 1) → (Fin N → Space) → ℝ, ∀ c : Fin (k + 1) → ℝ, ∑ a, c a ^ 2 = 1 →
    S.IsState (∑ a, c a • ψ a) ∧ S.energy (∑ a, c a • ψ a) ≤ E}

noncomputable def mean {N : ℕ} (f ψ : (Fin N → Space) → ℝ) : ℝ :=
  ∫ x, f x * ψ x ^ 2

/-- The value of `A` in the ground state, or its least value if there are several: the lower limit of
`A ψ` as the energy of `ψ` tends to the lowest. -/
noncomputable def Particles.groundValue {N : ℕ} (S : Particles N) (A : ((Fin N → Space) → ℝ) → ℝ) : ℝ :=
  sSup {a | ∃ ε > 0, ∀ ψ, S.IsState ψ → S.energy ψ ≤ S.groundEnergy + ε → a ≤ A ψ}

noncomputable def nuclei : List (ℝ × Space) :=
  [(7, !₂[0, 0, -0.63]), (3, !₂[0, 0, 1.47])]

noncomputable def quantity : ℝ :=
  (molecule 4 2 nuclei).groundEnergy

def Claim (bound : ℝ) : Prop :=
  bound ≤ quantity
```

## Numerical facts

These assertions were checked in ball arithmetic. The proof assumes them, as the proposition `Facts` about exact real numbers, with their definitions in the namespace `Numerics`. A body of `...` stands for an array in the certificate.

```python
# Left out here: 101 repetitive lines, which define qm_avg_inv, qm_avg_inv_sq, qm_avg_sq_div, qm_avg_inv_inv, qm_eliminate, qm_gauss_derivative, qm_gauss_coefficient, qm_boys_down, qm_hermite_coulomb, qm_expansion, qm_product, qm_overlap and more.

def f0(x: Real) -> Real:
    return boys(0, x) if x < 0.00123457 else sqrt(pi / x) / 2 * erf(sqrt(x))
def ainv(uu: Real, pp: Real) -> Real:
    return 2 / sqrt(pi * uu) * f0(pp / uu)
def anorm(uu: Real, pp: Real) -> Real:
    x = pp / uu
    return sqrt(uu / pi) * (exp(-x) + (2 * x + 1) * f0(x))
def mom(k: Nat, l: Nat, a: Real, b: Real, uu: Real, uv: Real, uw: Real, vv: Real, vw: Real, wx: Real, pp: Real, pq: Real, pr: Real, qq: Real, qr: Real, rs: Real) -> Real:
    return ((1 if l == 0 else 3 * (b - wx) - 2 * rs if l == 1 else ainv(uu, pp)) if k == 0 else
        (3 * (a - vv) - 2 * qq if l == 0 else (3 * (a - vv) - 2 * qq) * (3 * (b - wx) - 2 * rs) + 8 * vw * qr + 6 * vw * vw if l == 1
            else 3 * a * ainv(uu, pp) - 2 * qm_avg_sq_div(uu, uv, vv, pp, pq, qq)) if k == 1 else
        (ainv(uu, pp) if l == 0 else 3 * b * ainv(uu, pp) - 2 * qm_avg_sq_div(uu, uw, wx, pp, pr, rs) if l == 1 else qm_avg_inv_sq(uu, pp)))
def zc(C: Nat) -> Real:
    return -0.63 if C == 0 else 1.47
def ov1(a: Real, x: Real, y: Real, z: Real, b: Real, X: Real, Y: Real, Z: Real) -> Real:
    h = 1 / (a + b)
    u = pi * h
    return exp(-(a * b * h * ((x - X) * (x - X) + (y - Y) * (y - Y) + (z - Z) * (z - Z)))) * (u * sqrt(u))
def el1(k: Nat, l: Nat, C: Nat, a: Real, x: Real, y: Real, z: Real, b: Real, X: Real, Y: Real, Z: Real) -> Real:
    h = 1 / (a + b)
    m = a * b * h
    dx = X - x
    dy = Y - y
    dz = Z - z
    mx = x + b * h * dx
    my = y + b * h * dy
    mz = z - zc(C) + b * h * dz
    pq = m * (mx * dx + my * dy + mz * dz)
    qq = m * m * (dx * dx + dy * dy + dz * dz)
    return ov1(a, x, y, z, b, X, Y, Z) * mom(k, l, a, b, h, a * h, b * h, a * a * h, m, b * b * h, mx * mx + my * my + mz * mz, pq, -pq, qq, -qq, qq)
pi3 = pi * pi * pi
def rat2(k: Nat, l: Nat, C: Nat, a: Real, c: Real, s: Real, t: Real, A: Real, G: Real, B: Real, d0: Real, d1: Real, n0: Real, n1: Real, dt: Real, k0: Real, k1: Real, k2: Real) -> Real:
    y0 = k0 * A + k1 * G
    y1 = k0 * G + k1 * B
    y2 = k1 * A + k2 * G
    y3 = k1 * G + k2 * B
    def sp(u: Real, v: Real, z: Real, U: Real, V: Real, Z: Real) -> Real:
        return u * (U * n0 + V * dt) + v * (U * dt + V * n1) + z * Z
    def cv(u: Real, v: Real, U: Real, V: Real) -> Real:
        return u * (U * k0 + V * k1) + v * (U * k1 + V * k2)
    pz = s - zc(C) + y0 * d0 + y1 * d1
    q0 = a * y0 + c * y2
    q1 = a * y1 + c * y3
    qz = q0 * d0 + q1 * d1
    rz = s - t + (y0 - y2) * d0 + (y1 - y3) * d1
    pq = sp(y0, y1, pz, q0, q1, qz)
    qq = sp(q0, q1, qz, q0, q1, qz)
    return anorm(k0 - 2 * k1 + k2, sp(y0 - y2, y1 - y3, rz, y0 - y2, y1 - y3, rz)) if k == 3 else mom(k, l, a, A, k0, a * k0 + c * k1, y0, cv(a, c, a, c), q0, cv(A, G, A, G), sp(y0, y1, pz, y0, y1, pz), pq, -pq, qq, -qq, qq)
def el2(k: Nat, l: Nat, C: Nat, a: Real, c: Real, b: Real, s: Real, t: Real, A: Real, G: Real, B: Real, S: Real, T: Real, n0: Real, n1: Real, dt: Real) -> Real:
    g = c + G
    h = 1 / ((a + A) * (b + B) - g * g)
    d0 = S - s
    d1 = T - t
    e0 = d0 * d0 + n0
    e1 = 2 * (d0 * d1 + dt)
    e2 = d1 * d1 + n1
    o = exp(h * ((c * c - a * b) * (A * e0 + G * e1 + B * e2) + (G * G - A * B) * (a * e0 + c * e1 + b * e2))) * (pi3 * h * sqrt(h))
    return o if k == 0 and l == 0 else o * rat2(k, l, C, a, c, s, t, A, G, B, d0, d1, n0, n1, dt, (b + B) * h, -g * h, (a + A) * h)

def dim(i: Nat) -> Nat: ...
def prim(i: Nat, k: Nat) -> Real: ...
def C0(p: Nat, i: Nat) -> Real: ...
def F0(p: Nat, q: Nat) -> Real: ...
nM = dim(0)
nP = dim(1)
nX = dim(2)
@table(nX)
def xa(i: Nat) -> Real:
    return prim(i, 0) if 0 < prim(i, 0) else 1
@table(nM, nM)
def FF(p: Nat, q: Nat) -> Real:
    return F0(p, q) + F0(q, p)
def ovx(i: Nat, j: Nat) -> Real:
    return ov1(xa(i), prim(i, 1), prim(i, 2), prim(i, 3), xa(j), prim(j, 1), prim(j, 2), prim(j, 3))
@table(nP, nM)
def SC(i: Nat, q: Nat) -> Real:
    return sum(C0(q, j) * ovx(i, j) for j in range(nP))
@table(nM, nM)
def S0(p: Nat, q: Nat) -> Real:
    return sum(C0(p, i) * SC(i, q) for i in range(nP))
@table(nM, nM)
def GW(i: Nat, j: Nat) -> Real:
    return S0(j, i) - sum(GW(k, j) * GW(k, i) / GW(k, k) for k in range(i))
@table(nM, nM)
def GU(i: Nat, p: Nat) -> Real:
    return ((1 if i == p else 0) - sum(GW(k, i) / sqrt(GW(k, k)) * GU(k, p) for k in range(i))) / sqrt(GW(i, i))
assert all(0 < GW(i, i) for i in range(nM))
@table(nM, nP)
def Ce(p: Nat, i: Nat) -> Real:
    return sum(GU(p, q) * C0(q, i) for q in range(nM))
assert 1 < nM

def Ex(p: Nat, i: Nat) -> Real: ...
def Ph(r: Nat, i: Nat) -> Real: ...
def bA(r: Nat, i: Nat) -> Real: ...
def aA(r: Nat, i: Nat) -> Real: ...
def Z1(r: Nat, q: Nat) -> Real: ...
nB = dim(3)
nE = dim(4)
nR = 19 + nE
assert nP <= nB and nM <= nE
@table(nE, nB)
def Ep(p: Nat, i: Nat) -> Real:
    return (Ce(p, i) if i < nP else 0) if p < nM else Ex(p, i)
def rA(r: Nat) -> Real:
    return 11 if r < 14 else 0 if r < 19 else 7
def rB(r: Nat) -> Real:
    return 0 if r < 14 else 8.25 if r < 19 else 3
def rM(r: Nat) -> Real:
    return 3.78125 if r < 19 else 3.8
@table(2, nR, 3, nB)
def dco(C: Nat, r: Nat, k: Nat, i: Nat) -> Real:
    return (aA(r, i) if k == 0 else bA(r, i) if k == 1 else -rA(r) * Ph(r, i)) if C == 0 else (
        rM(r) * Ph(r, i) - aA(r, i) - sum(Z1(r, q) * Ep(q, i) for q in range(nE)) if k == 0 else Ph(r, i) - bA(r, i) if k == 1 else -rB(r) * Ph(r, i))
@table(2, 3, nB, 3, nB)
def Gr0(C: Nat, k: Nat, i: Nat, l: Nat, j: Nat) -> Real:
    return el1(k, l, C, xa(i), prim(i, 1), prim(i, 2), prim(i, 3), xa(j), prim(j, 1), prim(j, 2), prim(j, 3)) if j <= i else 0
@table(2, 3, nB, nR)
def GD(C: Nat, k: Nat, i: Nat, r: Nat) -> Real:
    return sum(sum(dco(C, r, l, j) * Gr0(C, k, i, l, j) if j <= i else dco(C, r, l, j) * Gr0(C, l, j, k, i) for j in range(nB)) for l in range(3))
@table(nR, nR)
def Gd(r: Nat, s: Nat) -> Real:
    return 2 * sum(sum(sum(dco(C, r, k, i) * GD(C, k, i, s) for i in range(nB)) for k in range(3)) for C in range(2))
@table(nB, nB)
def SB(i: Nat, j: Nat) -> Real:
    return ovx(i, j)
@table(nB, nE)
def SE(i: Nat, q: Nat) -> Real:
    return sum(Ep(q, j) * SB(i, j) for j in range(nB))
@table(nR, nE)
def OE(r: Nat, q: Nat) -> Real:
    return sum(Ph(r, i) * SE(i, q) for i in range(nB))
def QQ(r: Nat, s: Nat) -> Real:
    return sum(Ph(s, i) * (GD(0, 0, i, r) + GD(1, 0, i, r)) for i in range(nB)) + sum(Z1(r, q) * OE(s, q) for q in range(nE))
def Ag(o: Nat, i: Nat, j: Nat) -> Real:
    return 160 / 3 * Gd(o + i, o + j) + 1 / 150 * sum(Z1(o + i, q) * Z1(o + j, q) for q in range(nE))
assert psd(14, lambda i, j: -QQ(0 + i, 0 + j) - Ag(0, i, j) - (0.001 if i == j else 0))
assert psd(5, lambda i, j: -QQ(14 + i, 14 + j) - Ag(14, i, j) - (0.001 if i == j else 0))
def DE(p: Nat, q: Nat) -> Real:
    return sum(Ep(q, i) * (GD(0, 0, i, 19 + p) + GD(1, 0, i, 19 + p)) for i in range(nB))
def EE(p: Nat, q: Nat) -> Real:
    return sum(Ep(p, i) * SE(i, q) for i in range(nB))
assert psd(nE, lambda p, q: 2 * (Z1(19 + p, q) + 150 * OE(19 + p, q)) + 2 * DE(p, q) - (QQ(19 + p, 19 + q) + 150 * sum(OE(19 + p, t) * OE(19 + q, t) for t in range(nE)))
    - 5 * Gd(19 + p, 19 + q) - 0.2 * EE(p, q) - (149.6 if p == q else 0) - (FF(p, q) if p < nM and q < nM else 0))

def gi(g: Nat, i: Nat) -> Nat: ...
def gj(g: Nat, i: Nat) -> Nat: ...
def gp(g: Nat, p: Nat) -> Nat: ...
def gs(g: Nat, p: Nat) -> Real: ...
def eg(i: Nat, j: Nat) -> Nat: ...
def ek(i: Nat, j: Nat) -> Nat: ...
def erep(k: Nat, t: Nat) -> Nat: ...
def gx(g: Nat, x: Real, y: Real) -> Real:
    return (1 if g % 2 == 0 else -1) * (x if g < 4 else y)
def gy(g: Nat, x: Real, y: Real) -> Real:
    return (1 if g % 4 < 2 else -1) * (y if g < 4 else x)
assert all(gi(g, i) < nP and gj(g, i) < nP and gi(g, gj(g, i)) == i and gj(g, gi(g, i)) == i for g in range(8) for i in range(nP))
assert all(xa(gi(g, i)) == xa(i) and prim(gi(g, i), 1) == gx(g, prim(i, 1), prim(i, 2)) and prim(gi(g, i), 2) == gy(g, prim(i, 1), prim(i, 2)) and prim(gi(g, i), 3) == prim(i, 3) for g in range(8) for i in range(nP))
assert all(C0(p, i) == gs(g, p) * C0(gp(g, p), gi(g, i)) for g in range(8) for p in range(nM) for i in range(nP))
assert all(eg(i, j) < 8 and (erep(ek(i, j), 0) == gi(eg(i, j), i) and erep(ek(i, j), 1) == gi(eg(i, j), j) or erep(ek(i, j), 0) == gi(eg(i, j), j) and erep(ek(i, j), 1) == gi(eg(i, j), i)) for i in range(nP) for j in range(nP))
@table(nP, nP, 4)
def pc(i: Nat, j: Nat, t: Nat) -> Real:
    return (xa(i) * prim(i, t) + xa(j) * prim(j, t)) / (xa(i) + xa(j))
@table(nP, nP)
def pw(i: Nat, j: Nat) -> Real:
    return ovx(i, j)
@table(nP, nP)
def pv(i: Nat, j: Nat) -> Real:
    return 1 / (xa(i) + xa(j))
def BE(i: Nat, j: Nat, k: Nat, l: Nat) -> Real:
    return pw(i, j) * pw(k, l) * anorm(pv(i, j) + pv(k, l), (pc(i, j, 1) - pc(k, l, 1)) ** 2 + (pc(i, j, 2) - pc(k, l, 2)) ** 2 + (pc(i, j, 3) - pc(k, l, 3)) ** 2)
@table(dim(5), nP, nP)
def H1(c: Nat, k: Nat, l: Nat) -> Real:
    return BE(erep(c, 0), erep(c, 1), k, l) if l <= k else 0
@table(dim(5), nM, nP)
def H2(c: Nat, q: Nat, k: Nat) -> Real:
    return sum(0 if C0(q, l) == 0 else C0(q, l) * H1(c, max(k, l), min(k, l)) for l in range(nP))
@table(dim(5), nM, nM)
def H3(c: Nat, p: Nat, q: Nat) -> Real:
    return sum(C0(p, k) * H2(c, q, k) for k in range(nP)) if q <= p else 0
@table(nM, nM, dim(5))
def H4(p: Nat, q: Nat, c: Nat) -> Real:
    return H3(c, max(p, q), min(p, q))
@table(nM, nM, 8)
def gss(p: Nat, q: Nat, g: Nat) -> Real:
    return gs(g, p) * gs(g, q)
@table(nM, nM, nP, nM)
def H5(p: Nat, q: Nat, i: Nat, s: Nat) -> Real:
    return sum(Ce(s, j) * (gss(p, q, eg(i, j)) * H4(gp(eg(i, j), p), gp(eg(i, j), q), ek(i, j))) for j in range(nP)) if q <= p else 0
@table(nM, nM, nM, nM)
def H6(p: Nat, q: Nat, r: Nat, s: Nat) -> Real:
    return sum(Ce(r, i) * H5(p, q, i, s) for i in range(nP)) if q <= p else 0
@table(nM, nM, nM, nM)
def H7(r: Nat, s: Nat, p: Nat, q: Nat) -> Real:
    return sum(GU(q, t) * H6(max(p, t), min(p, t), r, s) for t in range(nM)) if s <= r else 0
@table(nM, nM, nM, nM)
def H8(r: Nat, s: Nat, p: Nat, q: Nat) -> Real:
    return sum(GU(p, t) * H7(r, s, t, q) for t in range(nM)) if s <= r else 0
def RR(p: Nat, q: Nat, r: Nat, s: Nat) -> Real:
    return H8(max(p, r), min(p, r), q, s)

# lists of correlated Gaussians: pair a, list L (0: t, 1: phi, 2 and 3: fits), entry k, field (a, c, b, s, t, coefficient)
def ec(a: Nat, L: Nat, k: Nat, f: Nat) -> Real: ...
def cnt(a: Nat, L: Nat) -> Nat: ...
def xi0(s: Nat, j: Nat) -> Nat: ...
def nx0(s: Nat) -> Nat: ...
def rho(s: Nat, q: Nat, j: Nat) -> Real: ...
def kcl(s: Nat, i: Nat, j: Nat) -> Nat: ...
def krep(s: Nat, k: Nat, t: Nat) -> Nat: ...
def ncl(s: Nat) -> Nat: ...
def tsel(a: Nat, i: Nat, m: Nat) -> Nat: ...
def twt(a: Nat, i: Nat, m: Nat) -> Real: ...
def ntt(a: Nat, i: Nat) -> Nat: ...
def eok(a: Nat, L: Nat, k: Nat) -> Nat:
    return 1 if 0 < ec(a, L, k, 0) and 0 < ec(a, L, k, 2) and ec(a, L, k, 1) * ec(a, L, k, 1) < ec(a, L, k, 0) * ec(a, L, k, 2) else 0
@table(2, 4, dim(6), 2)
def Ea(a: Nat, L: Nat, k: Nat, f: Nat) -> Real:
    return ec(a, L, k, 2 * f) if eok(a, L, k) == 1 else 1
@table(2, 4, dim(6))
def Eg(a: Nat, L: Nat, k: Nat) -> Real:
    return ec(a, L, k, 1) if eok(a, L, k) == 1 else 0
def LG(k: Nat, l: Nat, C: Nat, a: Nat, L: Nat, f: Nat, A: Real, G: Real, B: Real, S: Real, T: Real, n0: Real, n1: Real, dt: Real) -> Real:
    return sum(ec(a, L, i, 5) * el2(k, l, C, Ea(a, L, i, f % 2), Eg(a, L, i), Ea(a, L, i, 1 - f % 2), ec(a, L, i, 3 + f % 2), ec(a, L, i, 4 - f % 2), A, G, B, S, T, n0, n1, dt) for i in range(cnt(a, L)))
def LL(k: Nat, l: Nat, C: Nat, a: Nat, L: Nat, f: Nat, b: Nat, N: Nat) -> Real:
    return sum(ec(b, N, j, 5) * LG(k, l, C, a, L, f, Ea(b, N, j, 0), Eg(b, N, j), Ea(b, N, j, 1), ec(b, N, j, 3), ec(b, N, j, 4), 0, 0, 0) for j in range(cnt(b, N)))
def xi(s: Nat, j: Nat) -> Nat:
    return j if s == 0 else xi0(s, j)
def nx(s: Nat) -> Nat:
    return nP if s == 0 else nx0(s)
def oc(s: Nat, q: Nat, j: Nat) -> Real:
    return Ce(q, j) if s == 0 else rho(s, q, j)
def tdot(i: Nat, j: Nat) -> Real:
    return prim(i, 1) * prim(j, 1) + prim(i, 2) * prim(j, 2)
def same(i: Nat, j: Nat, k: Nat, l: Nat) -> Nat:
    return 1 if xa(i) == xa(k) and xa(j) == xa(l) and prim(i, 3) == prim(k, 3) and prim(j, 3) == prim(l, 3) and tdot(i, i) == tdot(k, k) and tdot(j, j) == tdot(l, l) and tdot(i, j) == tdot(k, l) else 0
assert all(kcl(s, i, j) < ncl(s) and same(i, xi(s, j), krep(s, kcl(s, i, j), 0), krep(s, kcl(s, i, j), 1)) == 1 for s in range(3) for i in range(nP) for j in range(nx(s)))
def jk(r: Nat) -> Nat:
    return 1 if r == 1 else 2 if r == 2 or r == 3 else 3 if r == 5 else 0
def jc(r: Nat) -> Nat:
    return 1 if r == 3 else 0
def jl(r: Nat) -> Nat:
    return 0 if r < 4 or r == 6 else 1 if r < 6 else (r - 5) // 2
def jf(r: Nat) -> Nat:
    return 0 if r < 7 else (r - 7) % 2
def js(a: Nat, r: Nat) -> Nat:
    return 0 if r < 6 else a + 1
def LP(a: Nat, r: Nat, i: Nat, j: Nat) -> Real:
    return LG(jk(r), 0, jc(r), a, jl(r), jf(r), xa(i), 0, xa(j), prim(i, 3), prim(j, 3), tdot(i, i), tdot(j, j), tdot(i, j))
@table(2, 13, dim(7))
def PK(a: Nat, r: Nat, k: Nat) -> Real:
    return LP(a, r, krep(js(a, r), k, 0), krep(js(a, r), k, 1)) if k < ncl(js(a, r)) else 0
@table(2, 13, nP, nM)
def PH(a: Nat, r: Nat, i: Nat, q: Nat) -> Real:
    return sum(oc(js(a, r), q, j) * PK(a, r, kcl(js(a, r), i, j)) for j in range(nx(js(a, r))))
@table(2, 13, nM, nM)
def PQ(a: Nat, r: Nat, p: Nat, q: Nat) -> Real:
    return sum(Ce(p, i) * PH(a, r, i, q) for i in range(nP))
@table(nX, nX)
def SX(i: Nat, j: Nat) -> Real:
    return ovx(i, j)
@table(2, nX, nM)
def XO(a: Nat, i: Nat, q: Nat) -> Real:
    return sum(oc(a + 1, q, j) * SX(i, xi(a + 1, j)) for j in range(nx(a + 1)))
@table(3, 2, nM, nM)
def OO(s: Nat, a: Nat, p: Nat, q: Nat) -> Real:
    return sum(oc(s, p, j) * XO(a, xi(s, j), q) for j in range(nx(s)))
def tD(a: Nat, i: Nat, k: Nat) -> Real:
    return (Ea(a, 0, k, 0) + xa(i)) * Ea(a, 0, k, 1) - Eg(a, 0, k) * Eg(a, 0, k)
def tr(a: Nat, i: Nat, k: Nat) -> Real:
    return xa(i) * Eg(a, 0, k) / tD(a, i, k)
@table(2, nP, dim(8), 5)
def tg(a: Nat, i: Nat, k: Nat, f: Nat) -> Real:
    return tD(a, i, k) / (Ea(a, 0, k, 0) + xa(i)) if f == 0 else -(tr(a, i, k) * prim(i, f)) if f < 3 else ec(a, 0, k, 4) - tr(a, i, k) * (prim(i, 3) - ec(a, 0, k, 3)) if f == 3 else (
        ec(a, 0, k, 5) * exp(-(xa(i) * (Ea(a, 0, k, 0) * Ea(a, 0, k, 1) - Eg(a, 0, k) * Eg(a, 0, k)) / tD(a, i, k) * (tdot(i, i) + (prim(i, 3) - ec(a, 0, k, 3)) ** 2))) * sqrt(pi / (Ea(a, 0, k, 0) + xa(i))) ** 3)
def tov(a: Nat, i: Nat, k: Nat, j: Nat, l: Nat) -> Real:
    return ov1(tg(a, i, k, 0), tg(a, i, k, 1), tg(a, i, k, 2), tg(a, i, k, 3), tg(a, j, l, 0), tg(a, j, l, 1), tg(a, j, l, 2), tg(a, j, l, 3))
def TGf(a: Nat, i: Nat, j: Nat) -> Real:
    return sum(twt(a, i, k) * sum(twt(a, j, l) * tov(a, i, tsel(a, i, k), j, tsel(a, j, l)) for l in range(ntt(a, j))) for k in range(ntt(a, i)))
def rowd(a: Nat, i: Nat, j: Nat) -> Nat:
    return sum(0 if tsel(a, i, k) == tsel(a, j, k) and twt(a, i, k) == twt(a, j, k) else 1 for k in range(ntt(a, i)))
@table(2, ncl(0))
def TGc(a: Nat, k: Nat) -> Real:
    return TGf(a, krep(0, k, 0), krep(0, k, 1)) if krep(0, k, 1) <= krep(0, k, 0) else 0
def TGr(a: Nat, i: Nat, j: Nat, k: Nat, l: Nat) -> Real:
    return TGc(a, kcl(0, i, j)) if l <= k and same(i, j, k, l) == 1 and ntt(a, i) == ntt(a, k) and ntt(a, j) == ntt(a, l) and rowd(a, i, k) == 0 and rowd(a, j, l) == 0 else TGf(a, i, j)
@table(2, nP, nP)
def TG(a: Nat, i: Nat, j: Nat) -> Real:
    return TGr(a, i, j, krep(0, kcl(0, i, j), 0), krep(0, kcl(0, i, j), 1)) if j <= i else 0
@table(2, nP)
def tdl(a: Nat, i: Nat) -> Real:
    return sqrt(sum(tg(a, i, k, 4) * sum(tg(a, i, l, 4) * tov(a, i, k, i, l) for l in range(cnt(a, 0))) for k in range(cnt(a, 0)))
        - 2 * sum(tg(a, i, k, 4) * sum(twt(a, i, l) * tov(a, i, k, i, tsel(a, i, l)) for l in range(ntt(a, i))) for k in range(cnt(a, 0))) + TG(a, i, i))
@table(nM, 2, nP)
def FC(p: Nat, u: Nat, i: Nat) -> Real:
    return Ce(p, i) if u == 0 else sum(FF(p, q) * Ce(q, i) for q in range(nM))
@table(2, nM, 2, 2)
def TQ(a: Nat, p: Nat, u: Nat, v: Nat) -> Real:
    return sum(FC(p, u, i) * sum(FC(p, v, j) * TG(a, max(i, j), min(i, j)) for j in range(nP)) for i in range(nP))
def TE(a: Nat, p: Nat, u: Nat) -> Real:
    return sum(abs(FC(p, u, i)) * tdl(a, i) for i in range(nP))
def TB(a: Nat, p: Nat, u: Nat, v: Nat) -> Real:
    return TE(a, p, u) * TE(a, p, v) + TE(a, p, u) * sqrt(TQ(a, p, v, v)) + sqrt(TQ(a, p, u, u)) * TE(a, p, v)
@table(2)
def kap(a: Nat) -> Real:
    return show(LL(1, 0, 0, a, 0, 0, a, 0) - 7 * LL(2, 0, 0, a, 0, 0, a, 0) - 3 * LL(2, 0, 1, a, 0, 0, a, 0) + 4 * LL(0, 0, 0, a, 0, 0, a, 0) - sum(TQ(a, p, 1, 0) - TB(a, p, 1, 0) for p in range(nM)))
@table(2, nM, nM)
def dE(a: Nat, p: Nat, q: Nat) -> Real:
    return OO(0, a, q, p) - sum(FF(p, r) * PQ(a, 0, r, q) for r in range(nM))
@table(2, nM)
def cdd(a: Nat, p: Nat) -> Real:
    return OO(a + 1, a, p, p) - 2 * sum(FF(p, r) * PQ(a, 6, r, p) for r in range(nM)) + TQ(a, p, 1, 1) + TB(a, p, 1, 1) - sum(dE(a, p, q) * dE(a, p, q) for q in range(nM))
def mE(a: Nat, p: Nat, q: Nat) -> Real:
    return PQ(a, 1, p, q) - 7 * PQ(a, 2, p, q) - 3 * PQ(a, 3, p, q) + 4 * PQ(a, 0, p, q) + PQ(a, 4, p, q) / 2 - OO(0, a, q, p)
def tk(C: Nat, j: Nat) -> Nat:
    return 1 - C if j == 0 else 2 if j == 1 else 0
def tl(C: Nat, j: Nat) -> Nat:
    return 0 if j < 2 else 2 + C
def tc(C: Nat, j: Nat) -> Real:
    return (1 if j == 0 else -7 if j == 1 else -1) if C == 0 else (4 if j == 0 else -3 if j == 1 else -1)
def dN(a: Nat, C: Nat) -> Real:
    return show(sqrt(sum(tc(C, i) * sum(tc(C, j) * LL(tk(C, i), tk(C, j), C, a, tl(C, i), 0, a, tl(C, j)) for j in range(3)) for i in range(3))))
def xc(j: Nat) -> Real:
    return 1 / 2 if j == 0 else 1
def xN(a: Nat) -> Real:
    return show(sqrt(2 * (sum(sum(xc(i) * sum(xc(j) * LL(0, 0, 0, a, i + 1, f, a, j + 1) for j in range(3)) for i in range(3)) - 2 * sum(xc(i) * sum(PQ(a, 7 + 2 * i + f, p, p) for p in range(nM)) for i in range(3)) for f in range(2))
        + sum(OO(a + 1, a, p, p) for p in range(nM)) + sum(sum(OO(0, a, q, p) * OO(0, a, p, q) for q in range(nM)) for p in range(nM)))))
@table(2)
def cR(a: Nat) -> Real:
    return xN(a) + 2 * dN(a, 0) + 2 * dN(a, 1)
@table(2, 2)
def prp(a: Nat, b: Nat) -> Real:
    return LL(3, 0, 0, a, 1, 0, b, 1)

def Elow() -> Real: ...
def La(p: Nat) -> Real: ...
def cl(p: Nat, q: Nat) -> Nat: ...
def blo(k: Nat, t: Nat) -> Nat: ...
def bln(k: Nat, t: Nat) -> Nat: ...
def V0(k: Nat) -> Real: ...
def x0(k: Nat) -> Real: ...
def pos(t: Nat, p: Nat, q: Nat) -> Nat: ...
def Vx(a: Nat, p: Nat, q: Nat) -> Real: ...
def ZG(k: Nat, i: Nat, j: Nat) -> Real: ...
def zp(p: Nat, q: Nat) -> Nat: ...
def zm(p: Nat, q: Nat) -> Real: ...
def ZC(k: Nat, p: Nat, q: Nat) -> Real: ...
assert all(0 < La(p) for p in range(nM))
assert all(blo(cl(p, q), t) + bln(cl(p, q), t) <= nM and (cl(p, q) != cl(t, u) or blo(cl(p, q), t) <= u and u < blo(cl(p, q), t) + bln(cl(p, q), t)) for p in range(nM) for q in range(nM) for t in range(nM) for u in range(nM))
def tri(p: Nat, q: Nat, r: Nat, s: Nat) -> Nat:
    i = max(pos(0, p, q), pos(0, r, s))
    return pos(1, p, q) + i * (i + 1) // 2 + min(pos(0, p, q), pos(0, r, s))
@table(nM, nM, nM, nM)
def Vt(p: Nat, q: Nat, r: Nat, s: Nat) -> Real:
    return (V0(min(tri(p, q, r, s), tri(q, p, s, r))) + (Vx(p, r, s) if p == q and p < 2 else 0)) if cl(p, q) == cl(r, s) else 0
dlt = 1 / 10 ** 14
@table(nM, nM, nM, nM)
def Rb(p: Nat, q: Nat, r: Nat, s: Nat) -> Real:
    return RR(p, q, r, s) + (real(nM) * nM * dlt if p == r and q == s else 0) if cl(p, q) == cl(r, s) else 0
assert all(abs(RR(p, q, r, s) + (real(nM) * nM * dlt if p == r and q == s else 0) - Rb(p, q, r, s)) <= dlt for p in range(nM) for q in range(nM) for r in range(nM) for s in range(nM))
@table(nM, nM, nM, nM)
def Wt(r: Nat, s: Nat, p: Nat, q: Nat) -> Real:
    return sum(sum(Rb(p, q, t, blo(cl(p, q), t) + u) * Vt(r, s, t, blo(cl(p, q), t) + u) for u in range(bln(cl(p, q), t))) for t in range(nM)) if cl(p, q) == cl(r, s) else 0
@table(nM, nM, nM, nM)
def Vh(p: Nat, q: Nat, r: Nat, s: Nat) -> Real:
    return (sum(sum(Vt(p, q, t, blo(cl(p, q), t) + u) * Wt(r, s, t, blo(cl(p, q), t) + u) for u in range(bln(cl(p, q), t))) for t in range(nM)) if cl(p, q) == cl(r, s) else 0) if r <= p else 0
def Vb(p: Nat, q: Nat, r: Nat, s: Nat) -> Real:
    return 2 * Vt(r, s, p, q) - (Vh(p, q, r, s) if r <= p else Vh(r, s, p, q))
@table(2)
def cs(a: Nat) -> Real:
    return cR(a) ** 2 / 0.45 + 2 * show(sum(cdd(a, p) / La(p) for p in range(nM)))
HC = 8 * max(kap(0), kap(1)) + cs(0) + cs(1)
@table(2, nM, nM)
def uu2(a: Nat, p: Nat, q: Nat) -> Real:
    return 4 * (mE(a, p, q) + dE(a, p, q)) - 2 * sum(sum(PQ(a, 5, r, s) * Vt(p, q, r, s) for s in range(nM)) for r in range(nM)) - (prp(p, a) if p == q and p < 2 else 0)
def Afull(p: Nat, q: Nat, r: Nat, s: Nat) -> Real:
    return Vb(p, q, r, s) + (uu2(r, p, q) if r == s and r < 2 else 0) + (0.45 + 2 * La(p) - (2 * kap(p) + cs(p) if p == q and p < 2 else 0) if p == r and q == s else 0)
def Bfull(p: Nat, q: Nat, r: Nat, s: Nat) -> Real:
    return Vb(p, q, r, s) / 2 + ((HC / 8 if p == 0 and q == 1 else 0) + (2 * HC if p == 1 and q == 0 else 0) if p == r and q == s else 0)
def Ks(k: Nat, p: Nat, q: Nat, r: Nat, s: Nat) -> Real:
    return (Afull(p, q, r, s) + Afull(r, s, p, q)) / 2 if k == 0 else (Bfull(p, q, r, s) + Bfull(r, s, p, q)) / 2
@table(2, nM, nM, nM, nM)
def KK(k: Nat, p: Nat, q: Nat, r: Nat, s: Nat) -> Real:
    return Ks(k, p, q, r, s) - (real(nM) * nM * dlt if p == r and q == s else 0) if cl(p, q) == cl(r, s) else 0
assert all(abs(KK(k, p, q, r, s) + (real(nM) * nM * dlt if p == r and q == s else 0) - Ks(k, p, q, r, s)) <= dlt for k in range(2) for p in range(nM) for q in range(nM) for r in range(nM) for s in range(nM))
@table(nM, nM)
def F1(p: Nat, q: Nat) -> Real:
    return FF(p, q) - (2 * La(p) + (HC / 8 if p == 0 else 0) + (2 * HC if p == 1 else 0) if p == q else 0)
cc0 = -1.95 - Elow() / 4
def xr(p: Nat, q: Nat, r: Nat, s: Nat) -> Real:
    return x0(tri(p, q, r, s)) if cl(p, q) == cl(r, s) else 0
def xan(p: Nat, q: Nat, r: Nat, s: Nat) -> Real:
    return (xr(p, q, r, s) - xr(q, p, r, s) - xr(p, q, s, r) + xr(q, p, s, r)) / 4
@table(nM, nM, nM, nM)
def cB(r: Nat, s: Nat, p: Nat, q: Nat) -> Real:
    return (xan(p, q, r, s) + xan(r, s, p, q)) / 2
@table(nM, nM, nM, nM)
def cA(r: Nat, s: Nat, p: Nat, q: Nat) -> Real:
    return cB(q, s, p, r)
assert all(cl(p, q) == cl(r, s) or cA(r, s, p, q) == 0 and cB(r, s, p, q) == 0 for p in range(nM) for q in range(nM) for r in range(nM) for s in range(nM))
assert 0 < cB(0, 1, 0, 1)
@table(nM, nM, nM, nM)
def sA(p: Nat, q: Nat, r: Nat, s: Nat) -> Real:
    return sum(sum(KK(0, p, q, t, blo(cl(p, q), t) + u) * cA(r, s, t, blo(cl(p, q), t) + u) for u in range(bln(cl(p, q), t))) for t in range(nM)) if cl(p, q) == cl(r, s) else 0
@table(nM, nM, nM, nM)
def sB(p: Nat, q: Nat, r: Nat, s: Nat) -> Real:
    return (sum(sum(KK(1, p, q, t, blo(cl(p, q), t) + u) * cB(r, s, t, blo(cl(p, q), t) + u) for u in range(bln(cl(p, q), t))) for t in range(nM)) if cl(p, q) == cl(r, s) else 0) if s <= r else 0
@table(nM, nM, nM, nM)
def sg(p: Nat, q: Nat, r: Nat, s: Nat) -> Real:
    return cc0 * cB(r, s, p, q) + sum(F1(p, t) * cB(r, s, t, q) for t in range(nM)) + sA(p, r, q, s) + (sB(p, q, r, s) if s <= r else -sB(p, q, s, r))
def san(p: Nat, q: Nat, r: Nat, s: Nat) -> Real:
    return (sg(p, q, r, s) - sg(q, p, r, s) - sg(p, q, s, r) + sg(q, p, s, r)) / 4
assert all(psd(dim(9), lambda i, j: ZG(k, i, j)) for k in range(3))
assert all(zp(p, q) < dim(9) for p in range(nM) for q in range(nM))
def Z4(k: Nat, p: Nat, q: Nat, r: Nat, s: Nat) -> Real:
    return zm(p, q) * ZG(k, zp(p, q), zp(r, s)) * zm(r, s)
@table(nM, nM)
def Yb(p: Nat, r: Nat) -> Real:
    return (2 * F1(p, r) - sum(Z4(0, p, q, r, q) + Z4(1, p, q, r, q) + Z4(2, p, q, r, q) for q in range(nM)) - (ZC(0, p, r) - ZC(2, p, r)) + (sum(ZC(1, t, t) + ZC(2, t, t) for t in range(nM)) if p == r else 0)) / 2
assert psd(nM, lambda p, q: Yb(p, q) + ZC(1, p, q))
assert all(psd(nM, lambda p, q: ZC(k, p, q)) for k in range(3))
assert 4 * 0.015 + 0.4 + 2 * sum(ZC(1, t, t) + ZC(2, t, t) for t in range(nM)) <= 4 * cc0
def RA(p: Nat, q: Nat, r: Nat, s: Nat) -> Real:
    return KK(0, p, q, r, s) - Z4(0, p, r, s, q) + Z4(1, p, r, s, q) + Z4(2, p, s, r, q) + (Yb(p, r) if q == s else 0)
def RB(p: Nat, q: Nat, r: Nat, s: Nat) -> Real:
    return 2 * KK(1, p, q, r, s) + Z4(0, p, s, r, q) + Z4(1, p, s, r, q) + (ZC(0, p, r) - ZC(2, p, r) if q == s else 0) + ((0.8 if p == 0 and q == 1 else 0) if p == r and q == s else 0)
def DA(p: Nat, q: Nat, r: Nat, s: Nat) -> Real:
    return RA(p, q, r, s) + RA(q, p, s, r)
def DB(p: Nat, q: Nat, r: Nat, s: Nat) -> Real:
    return (RB(p, q, r, s) - RB(q, p, r, s) - RB(p, q, s, r) + RB(q, p, s, r)) / 4 + (real(1) if p == r and q == s else 0) + (real(1) if q == r and p == s else 0)
res2 = show(sum(((san(p, q, r, s) + san(r, s, p, q)) / 2) ** 2 for p in range(nM) for q in range(nM) for r in range(nM) for s in range(nM)))
ener = show(sum(sg(p, q, r, s) * cB(r, s, p, q) for p in range(nM) for q in range(nM) for r in range(nM) for s in range(nM)))
assert psd(nM * nM, lambda i, j: DA(i // nM, i % nM, j // nM, j % nM))
assert psd(nM * nM, lambda i, j: DB(i // nM, i % nM, j // nM, j % nM))
assert res2 <= 0.015 * ener

def Eup() -> Real: ...
def nU() -> Nat: ...
def UA(n: Nat, i: Nat, j: Nat) -> Real: ...
def Us(n: Nat, i: Nat) -> Real: ...
def Uc(n: Nat) -> Real: ...
assert all(psd(4, lambda i, j: UA(n, i, j) - (0.0001 if i == j else 0)) and all(UA(n, i, j) == UA(n, j, i) for i in range(4) for j in range(4)) for n in range(nU()))
def pm(p: Nat, i: Nat) -> Nat:
    return 2 * ((i // 2 + p // 4) % 2) + (i + (p if i < 2 else p // 2)) % 2
def psg(p: Nat) -> Real:
    return 1 if p % 4 == 0 or p % 4 == 3 else -1
@table(8, nU(), 4, 4)
def UB(p: Nat, n: Nat, i: Nat, j: Nat) -> Real:
    return UA(n, pm(p, i), pm(p, j))
def uel(n: Nat, o: Nat, p: Nat) -> Real:
    @table(4, 4)
    def A0(i: Nat, j: Nat) -> Real:
        return UA(n, i, j) + UB(p, o, i, j)
    @table(4, 4)
    def A1(i: Nat, j: Nat) -> Real:
        return qm_eliminate(0, i, j, A0(i, j), A0(i, 0), A0(0, j), A0(0, 0))
    @table(4, 4)
    def A2(i: Nat, j: Nat) -> Real:
        return qm_eliminate(1, i, j, A1(i, j), A1(i, 1), A1(1, j), A1(1, 1))
    @table(4, 4)
    def A3(i: Nat, j: Nat) -> Real:
        return qm_eliminate(2, i, j, A2(i, j), A2(i, 2), A2(2, j), A2(2, 2))
    @table(4, 4)
    def K(i: Nat, j: Nat) -> Real:
        return qm_eliminate(3, i, j, A3(i, j), A3(i, 3), A3(3, j), A3(3, 3))
    @table(4)
    def b(j: Nat) -> Real:
        return sum(UA(n, j, l) * Us(n, l) + UB(p, o, j, l) * Us(o, pm(p, l)) for l in range(4))
    @table(4)
    def m(i: Nat) -> Real:
        return sum(K(i, j) * b(j) for j in range(4))
    @table(4)
    def w(i: Nat) -> Real:
        return sum(UA(n, i, j) * (m(j) - Us(n, j)) for j in range(4))
    return exp(sum((Us(n, i) - Us(o, pm(p, i))) * w(i) for i in range(4))) * sqrt(pi ** 4 / (A0(0, 0) * A1(1, 1) * A2(2, 2) * A3(3, 3))) ** 3 * (
        sum(3 * sum(UA(n, i, j) * sum(K(j, l) * UB(p, o, i, l) for l in range(4)) for j in range(4)) - 2 * w(i) ** 2 for i in range(4))
        + (sum(sum(ainv(K(i, i) - K(i, j) - K(j, i) + K(j, j), (m(i) - m(j)) ** 2) for j in range(i)) - (7 * ainv(K(i, i), (m(i) - zc(0)) ** 2) + 3 * ainv(K(i, i), (m(i) - zc(1)) ** 2)) for i in range(4)) + 10) - Eup())
def u8(n: Nat, o: Nat) -> Real:
    return Uc(n) * Uc(o) * sum(psg(p) * uel(n, o, p) for p in range(8))
assert show(sum(2 * sum(u8(n, o) for o in range(n)) + u8(n, n) for n in range(nU()))) < 0

assert -49.9299521 <= Elow() and Eup() <= -49.92684
```

The certificate's arrays, by value or by size: prim: 1526 × 4; C0: 60 × 146; gi: 8 × 146; gj: 8 × 146; gp: 8 × 60; gs: 8 × 60; eg: 146 × 146; ek: 146 × 146; erep: 2020 × 2; F0: 60 × 60; Ex: 79 × 1091; Ph: 98 × 1091; bA: 98 × 1091; aA: 98 × 1091; Z1: 98 × 79; ec: 2 × 4 × 850 × 6; cnt = [[370, 370, 850, 150], [368, 368, 800, 450]]; xi0: 3 × 388; nx0 = [146, 339, 388]; rho: 3 × 60 × 388; kcl: 3 × 146 × 388; krep: 3 × 11221 × 2; ncl = [3927, 9769, 11221]; tsel: 2 × 146 × 130; twt: 2 × 146 × 130; ntt: 2 × 146; La: 60; cl: 60 × 60; blo: 4 × 60; bln: 4 × 60; V0: 1704776; x0: 1704776; pos: 2 × 60 × 60; Vx: 2 × 60 × 60; dim = [60, 146, 1526, 1091, 79, 2020, 850, 11221, 370, 351]; ZG: 3 × 351 × 351; ZC: 3 × 60 × 60; zp: 60 × 60; zm: 60 × 60; Elow = -49.929952; Eup = -49.9268401; nU = 879; UA: 879 × 4 × 4; Us: 879 × 4; Uc: 879.

The calls to `show` printed:

```text
[0.001462065006909747720378342 +/- 2.31e-27]
[0.001452047572116908708600361 +/- 4.78e-28]
[8.648516255624178198259570e-5 +/- 4.93e-31]
[0.0005914929050931831789510533 +/- 1.20e-28]
[0.005256592188186783549978654 +/- 4.46e-28]
[0.0003845565258182001755685387 +/- 5.48e-30]
[0.0005979391460695475659736026 +/- 3.72e-29]
[0.005522221354106125917028450 +/- 2.24e-28]
[8.849171807705617207572512e-5 +/- 4.74e-27]
[7.432695546430625470501329e-5 +/- 9.60e-29]
[5.808998361171955977275623e-12 +/- 6.76e-32]
[4.542772524734257544372726e-7 +/- 5.96e-26]
[-3.972878744837986336598363e-5 +/- 2.65e-30]
```

## Proof

Comments that start with `-->` or `/->` are Lean's own output: what is new in the first goal and its hypotheses before the next tactic, apart from very long entries. In them, … is a subterm that hasn't changed since that goal or hypothesis was last shown.

```lean
-- Left out here: 1537 repetitive declarations (Config, unit, unitOf, …, molecule_potential_comp).
section
noncomputable section
namespace L
open QM Finset
class Sp (E : Type) [NormedAddCommGroup E] [NormedSpace ℝ E] : Prop where
  triv : True
macro "isplit" loc:(Lean.Parser.Tactic.location)? : tactic => `(tactic| simp (disch := first | assumption | fun_prop | (intros; fun_prop)) only [integral_add, integral_sub, integral_finsetSum, integral_const_mul, integral_mul_const, integral_neg, integral_div] $[$loc]?)
macro "sr" : tactic => `(tactic| (repeat (first | (refine Finset.sum_congr rfl fun _ _ => ?_) | (refine integral_congr_ae (.of_forall fun _ => ?_); beta_reduce))))
theorem norm_vc {n : ℕ} (a : Space) (x : Config n) : ‖Matrix.vecCons a x‖ = max ‖a‖ ‖x‖ := by
  apply le_antisymm
  --> ⊢ ‖Matrix.vecCons a x‖ ≤ max ‖a‖ ‖x‖
  · refine (pi_norm_le_iff_of_nonneg (by positivity)).2 (Fin.cases (by simp) fun i => ?_)
    --> i : Fin n  ⊢ ‖Matrix.vecCons a x i.succ‖ ≤ max ‖a‖ ‖x‖
    simp [norm_le_pi_norm]
  --> ⊢ max ‖a‖ ‖x‖ ≤ ‖Matrix.vecCons a x‖
  · refine max_le (norm_le_pi_norm (Matrix.vecCons a x) 0) ((pi_norm_le_iff_of_nonneg (by positivity)).2 fun i => ?_)
    --> i : Fin n  ⊢ ‖x i‖ ≤ ‖Matrix.vecCons a x‖
    simpa using norm_le_pi_norm (Matrix.vecCons a x) i.succ
theorem norm_c {n : ℕ} (x : Config (n+1)) : ‖x‖ = max ‖x 0‖ ‖fun i : Fin n => x i.succ‖ := by
  rw [← norm_vc]; congr 1; /-> ⊢ x = Matrix.vecCons (x 0) fun i => x i.succ -/ exact (Fin.cons_self_tail x).symm
theorem norm_0 (x : Config 0) : ‖x‖ = 0 := by simp [Subsingleton.elim x 0]
macro "nrm" : tactic => `(tactic| (intros; simp [norm_c, norm_0, Prod.norm_def] <;> grind))
@[fun_prop] theorem meas_vc {X : Type} [MeasurableSpace X] {n : ℕ} {a : X → Space} {b : X → Config n} (ha : Measurable a) (hb : Measurable b) : Measurable fun x => Matrix.vecCons (a x) (b x) :=
  measurable_pi_iff.2 (Fin.cases (by simpa) fun i => by simpa using measurable_pi_iff.1 hb i)
theorem eta2 (y : Config 2) : ![y 0, y 1] = y := by ext1 i; fin_cases i <;> rfl
theorem eta3 (y : Config 3) : ![y 0, y 1, y 2] = y := by ext1 i; /-> i : Fin (Nat.succ 0).succ.succ  ⊢ ![y 0, y 1, y 2] i = y i -/ fin_cases i <;> rfl
theorem eta4 (y : Config 4) : ![y 0, y 1, y 2, y 3] = y := by ext1 i; /-> i : Fin (Nat.succ 0).succ.succ.succ  ⊢ ![y 0, y 1, y 2, y 3] i = y i -/ fin_cases i <;> rfl
section
variable {E F H : Type} [NormedAddCommGroup E] [NormedSpace ℝ E] [MeasureSpace E] [BorelSpace E] [FiniteDimensional ℝ E] [(volume : Measure E).IsAddHaarMeasure]
 [NormedAddCommGroup F] [MeasurableSpace F] [NormedAddCommGroup H] [MeasurableSpace H]
theorem rc {f : F → ℝ} (hf : Rapid f) (A : H → F) (m : Measurable A := by fun_prop) (h : ∀ x, ‖x‖ ≤ ‖A x‖ := by nrm) : Rapid fun x => f (A x) :=
  ⟨hf.1.comp m, fun n => (hf.2 n).imp fun C hC x => le_trans (by gcongr; exact h x) (hC (A x))⟩
theorem rm {X : Type} [NormedAddCommGroup X] [MeasurableSpace X] {f : F → ℝ} {g : X → ℝ} (hf : Rapid f) (hg : Rapid g) (A : H → F) (B : H → X) (m : Measurable A := by fun_prop) (m' : Measurable B := by fun_prop)
    (h : ∀ x, ‖x‖ ≤ max ‖A x‖ ‖B x‖ := by nrm) : Rapid fun x => f (A x) * g (B x) := by
  refine ⟨(hf.1.comp m).mul (hg.1.comp m'), fun n => ?_⟩
  --> n : ℕ  ⊢ ∃ C, ∀ (x : H), (1 + ‖x‖) ^ n * |f (A x) * g (B x)| ≤ C
  obtain ⟨C, hC⟩ := hf.2 n
  --> C : ℝ;  hC : ∀ (x : F), (1 + ‖x‖) ^ n * |f x| ≤ C
  obtain ⟨D, hD⟩ := hg.2 n
  --> D : ℝ;  hD : ∀ (x : X), (1 + ‖x‖) ^ n * |g x| ≤ D
  refine ⟨C*D, fun x => le_trans ?_ (mul_le_mul (hC (A x)) (hD (B x)) (by positivity) (le_trans (by positivity) (hC 0)))⟩
  --> x : H
  --> ⊢ (1 + ‖x‖) ^ n * |f (A x) * g (B x)| ≤ (1 + ‖A x‖) ^ n * |f (A x)| * ((1 + ‖B x‖) ^ n * |g (B x)|)
  rw [abs_mul, mul_mul_mul_comm, ← mul_pow]; gcongr
  --> ⊢ 1 + ‖x‖ ≤ (1 + ‖A x‖) * (1 + ‖B x‖)
  rcases le_max_iff.1 (h x) with h | h <;> nlinarith [norm_nonneg (A x), norm_nonneg (B x)]
theorem sl {f : F → ℝ} (hf : Rapid f) (A : H → F) (m : Measurable A := by fun_prop) : Slow fun x => f (A x) := by
  obtain ⟨C, hC⟩ := hf.2 0
  --> C : ℝ;  hC : ∀ (x : F), (1 + ‖x‖) ^ 0 * |f x| ≤ C
  exact ⟨hf.1.comp m, C, 0, fun x => by simpa using hC _⟩
/-- integrating out -/
theorem ri {G : F → ℝ} {f : E → ℝ} (hG : Rapid G) (hf : Weight f) (P : H → E → F) (m : Measurable fun p : H × E => P p.1 p.2 := by fun_prop)
    (h : ∀ y z, ‖y‖ ≤ ‖P z y‖ ∧ ‖z‖ ≤ ‖P z y‖ := by nrm) : Rapid fun z => ∫ y, f y * G (P z y) := by
  constructor
  --> ⊢ Measurable fun z => ∫ (y : E), f y * G (P z y)
  · have a := hf.aestronglyMeasurable
    --> a : AEStronglyMeasurable f volume
    have : (fun z => ∫ y, f y * G (P z y)) = fun z => ∫ y, a.mk f y * G (P z y) :=
      funext fun z => integral_congr_ae (a.ae_eq_mk.mono fun y hy => by simp [← hy])
    rw [this]
    --> ⊢ Measurable fun z => ∫ (y : E), AEStronglyMeasurable.mk f a y * G (P z y)
    exact (((a.measurable_mk.comp measurable_snd).mul (hG.1.comp m)).stronglyMeasurable.integral_prod_right').measurable
  --> ⊢ ∀ (n : ℕ), ∃ C, ∀ (x : H), (1 + ‖x‖) ^ n * |∫ (y : E), f y * G (P x y)| ≤ C
  · intro n
    --> n : ℕ
    obtain ⟨k, hk⟩ := hf
    --> k : ℕ;  hk : Integrable (fun x => f x / (1 + ‖x‖) ^ k) volume
    obtain ⟨C, hC⟩ := hG.2 (n+k)
    --> C : ℝ;  hC : ∀ (x : F), (1 + ‖x‖) ^ (n + k) * |G x| ≤ C
    refine ⟨∫ y, |f y / (1+‖y‖)^k| * C, fun z => ?_⟩
    --> z : H  ⊢ (1 + ‖z‖) ^ n * |∫ (y : E), f y * G (P z y)| ≤ ∫ (y : E), |f y / (1 + ‖y‖) ^ k| * C
    rw [← abs_of_nonneg (a := (1+‖z‖)^n) (by positivity), ← abs_mul, ← integral_const_mul, ← Real.norm_eq_abs]
    --> ⊢ ‖∫ (a : E), (1 + ‖z‖) ^ n * (f a * G (P z a))‖ ≤ ∫ (y : E), |f y / (1 + ‖y‖) ^ k| * C
    refine norm_integral_le_of_norm_le (hk.abs.mul_const C) (.of_forall fun y => ?_)
    --> y : E  ⊢ ‖(1 + ‖z‖) ^ n * (f y * G (P z y))‖ ≤ |f y / (1 + ‖y‖) ^ k| * C
    calc _ = |f y / (1+‖y‖)^k| * ((1+‖z‖)^n * (1+‖y‖)^k * |G (P z y)|) := by
          rw [Real.norm_eq_abs, abs_mul, abs_mul, abs_div, abs_of_nonneg (a := (1+‖z‖)^n) (by positivity), abs_of_nonneg (a := (1+‖y‖)^k) (by positivity)]; /-> ⊢ (1 + ‖z‖) ^ n * (|f y| * |G (P z y)|) = |f y| / (1 + ‖y‖) ^ k * ((1 + ‖z‖) ^ n * (1 + ‖y‖) ^ k * |G (P z y)|) -/ field_simp
      _ ≤ _ := by
          gcongr; refine le_trans ?_ (hC (P z y)); rw [pow_add]; gcongr; /-> ⊢ ‖z‖ ≤ ‖P z y‖ -/ exacts [(h y z).2, (h y z).1]
def ip (f g : E → ℝ) : ℝ := ∫ x, f x * g x
def nr (f : E → ℝ) := √(ip f f)
theorem int_nn {f : E → ℝ} (h : ∀ x, 0 ≤ f x) : 0 ≤ ∫ x, f x := integral_nonneg h
variable {f g h u : E → ℝ} {ι κ : Type}
theorem ip_comm (f g : E → ℝ) : ip f g = ip g f := by simp [ip, mul_comm]
theorem ip_sq (f : E → ℝ) : ∫ x, f x ^ 2 = ip f f := by simp [ip, sq]
theorem ip_nn (f : E → ℝ) : 0 ≤ ip f f := integral_nonneg fun _ => mul_self_nonneg _
theorem ip_add (hf : Decays₂ f) (hg : Decays₂ g) (hh : Decays₂ h) : ip (fun x => f x + g x) h = ip f h + ip g h := by simp only [ip, add_mul]; /-> ⊢ ∫ (x : E), f x * h x + g x * h x = (∫ (x : E), f x * h x) + ∫ (x : E), g x * h x -/ isplit
theorem ip_sub (hf : Decays₂ f) (hg : Decays₂ g) (hh : Decays₂ h) : ip (fun x => f x - g x) h = ip f h - ip g h := by simp only [ip, sub_mul]; /-> ⊢ ∫ (x : E), f x * h x - g x * h x = (∫ (x : E), f x * h x) - ∫ (x : E), g x * h x -/ isplit
theorem ip_mul (c : ℝ) : ip (fun x => c * f x) h = c * ip f h := by simp only [ip, mul_assoc]; /-> ⊢ ∫ (x : E), c * (f x * h x) = c * ∫ (x : E), f x * h x -/ isplit
theorem ip_sum {f : ι → E → ℝ} (s : Finset ι) (hf : ∀ i, Decays₂ (f i)) (hh : Decays₂ h) : ip (fun x => ∑ i ∈ s, f i x) h = ∑ i ∈ s, ip (f i) h := by simp only [ip, sum_mul]; /-> ⊢ ∫ (x : E), ∑ i ∈ s, f i x * h x = ∑ i ∈ s, ∫ (x : E), f i x * h x -/ isplit
theorem ip_add' (hf : Decays₂ f) (hg : Decays₂ g) (hh : Decays₂ h) : ip h (fun x => f x + g x) = ip h f + ip h g := by simp only [ip_comm h, ip_add hf hg hh]
theorem ip_sub' (hf : Decays₂ f) (hg : Decays₂ g) (hh : Decays₂ h) : ip h (fun x => f x - g x) = ip h f - ip h g := by simp only [ip_comm h, ip_sub hf hg hh]
theorem ip_mul' (c : ℝ) : ip h (fun x => c * f x) = c * ip h f := by simp only [ip_comm h, ip_mul]
theorem ip_sum' {f : ι → E → ℝ} (s : Finset ι) (hf : ∀ i, Decays₂ (f i)) (hh : Decays₂ h) : ip h (fun x => ∑ i ∈ s, f i x) = ∑ i ∈ s, ip h (f i) := by simp only [ip_comm h, ip_sum s hf hh]
macro "ips" loc:(Lean.Parser.Tactic.location)? : tactic => `(tactic| simp (disch := first | assumption | fun_prop | (intros; fun_prop)) only [ip_add, ip_sub, ip_mul, ip_sum, ip_add', ip_sub', ip_mul', ip_sum'] $[$loc]?)
def lc (s : Finset ι) (c : ι → ℝ) (f : ι → E → ℝ) (x : E) : ℝ := ∑ i ∈ s, c i * f i x
@[fun_prop] theorem lc_d {s : Finset ι} {c} {f : ι → E → ℝ} (h : ∀ i, Decays₂ (f i)) : Decays₂ (lc s c f) := by unfold lc; /-> ⊢ Decays₂ fun x => ∑ i ∈ s, c i * f i x -/ fun_prop
@[fun_prop] theorem lc_r {s : Finset ι} {c} {f : ι → E → ℝ} (h : ∀ i, Rapid (f i)) : Rapid (lc s c f) := by unfold lc; /-> ⊢ Rapid fun x => ∑ i ∈ s, c i * f i x -/ fun_prop
@[fun_prop] theorem lc_t {s : Finset ι} {c} {f : ι → E → ℝ} (h : ∀ i, Trial (f i)) : Trial (lc s c f) := by unfold lc; /-> ⊢ Trial fun x => ∑ i ∈ s, c i * f i x -/ fun_prop
theorem ip_lc {f : ι → E → ℝ} {s : Finset ι} {c} (hf : ∀ i, Decays₂ (f i)) (hh : Decays₂ h) : ip (lc s c f) h = ∑ i ∈ s, c i * ip (f i) h := by unfold lc; /-> ⊢ ip (fun x => ∑ i ∈ s, c i * f i x) h = ∑ i ∈ s, c i * ip (f i) h -/ ips
theorem ip_lc' {f : ι → E → ℝ} {s : Finset ι} {c} (hf : ∀ i, Decays₂ (f i)) (hh : Decays₂ h) : ip h (lc s c f) = ∑ i ∈ s, c i * ip h (f i) := by unfold lc; /-> ⊢ (ip h fun x => ∑ i ∈ s, c i * f i x) = ∑ i ∈ s, c i * ip h (f i) -/ ips
theorem ip_ll {f : ι → E → ℝ} {g : κ → E → ℝ} {s t c d} (hf : ∀ i, Decays₂ (f i)) (hg : ∀ i, Decays₂ (g i)) : ip (lc s c f) (lc t d g) = ∑ i ∈ s, c i * ∑ j ∈ t, d j * ip (f i) (g j) := by
  rw [ip_lc hf (lc_d hg)]; /-> ⊢ ∑ i ∈ s, c i * ip (f i) (lc t d g) = ∑ i ∈ s, c i * ∑ j ∈ t, d j * ip (f i) (g j) -/ simp only [ip_lc' hg (hf _)]
theorem nr_nn (f : E → ℝ) : 0 ≤ nr f := Real.sqrt_nonneg _
theorem nr_sq (f : E → ℝ) : nr f ^ 2 = ip f f := Real.sq_sqrt (ip_nn f)
theorem ip_cs (hf : Decays₂ f) (hg : Decays₂ g) : ip f g ^ 2 ≤ ip f f * ip g g := by
  have := cauchy_schwarz hf.memLp hg.memLp; /-> this : (∫ (x : E), f x * g x) ^ 2 ≤ (∫ (x : E), f x ^ 2) * ∫ (x : E), g x ^ 2 -/ rwa [ip_sq, ip_sq] at this
theorem ip_abs (hf : Decays₂ f) (hg : Decays₂ g) : |ip f g| ≤ nr f * nr g := by
  rw [nr, nr, ← Real.sqrt_mul (ip_nn f)]; /-> ⊢ |ip f g| ≤ √(ip f f * ip g g) -/ exact Real.abs_le_sqrt (ip_cs hf hg)
theorem ip_am (hf : Decays₂ f) (hg : Decays₂ g) {a : ℝ} (ha : 0 < a) : 2 * |ip f g| ≤ a * ip f f + ip g g / a := by
  have := ip_abs hf hg
  --> this : |ip f g| ≤ nr f * nr g
  have e : a * ip f f + ip g g / a = 2 * (nr f * nr g) + (a * nr f - nr g)^2/a := by rw [← nr_sq, ← nr_sq]; field_simp; /-> ⊢ a ^ 2 * nr f ^ 2 + nr g ^ 2 = a * nr f * nr g * 2 + (a * nr f - nr g) ^ 2 -/ ring
  have : 0 ≤ (a * nr f - nr g)^2/a := by positivity
  linarith
theorem nr_add (hf : Decays₂ f) (hg : Decays₂ g) : nr (fun x => f x + g x) ≤ nr f + nr g := by
  refine Real.sqrt_le_iff.2 ⟨add_nonneg (nr_nn f) (nr_nn g), ?_⟩
  --> ⊢ (ip (fun x => f x + g x) fun x => f x + g x) ≤ (nr f + nr g) ^ 2
  ips; /-> ⊢ ip f f + ip g f + (ip f g + ip g g) ≤ (nr f + nr g) ^ 2 -/ nlinarith [nr_sq f, nr_sq g, le_of_abs_le (ip_abs hf hg), ip_comm f g]
theorem nr_mul (c : ℝ) : nr (fun x => c * f x) = |c| * nr f := by
  unfold nr; /-> ⊢ √(ip (fun x => c * f x) fun x => c * f x) = |c| * √(ip f f) -/ rw [ip_mul, ip_mul', ← mul_assoc, Real.sqrt_mul (mul_self_nonneg c), Real.sqrt_mul_self_eq_abs]
theorem nr_lc {f : ι → E → ℝ} (s : Finset ι) (c) (hf : ∀ i, Decays₂ (f i)) : nr (lc s c f) ≤ ∑ i ∈ s, |c i| * nr (f i) := by
  classical
  unfold lc
  --> ⊢ (nr fun x => ∑ i ∈ s, c i * f i x) ≤ ∑ i ∈ s, |c i| * nr (f i)
  induction s using Finset.induction with
  --> ⊢ (nr fun x => ∑ i ∈ ∅, c i * f i x) ≤ ∑ i ∈ ∅, |c i| * nr (f i)
  | empty => simp [nr, ip]
  --> a : ι;  h : a ∉ s;  ih : (nr fun x => ∑ i ∈ s, c i * f i x) ≤ ∑ i ∈ s, |c i| * nr (f i)
  --> ⊢ (nr fun x => ∑ i ∈ insert a s, c i * f i x) ≤ ∑ i ∈ insert a s, |c i| * nr (f i)
  | insert a s h ih => simp only [sum_insert h]; refine (nr_add (by fun_prop) (by fun_prop)).trans ?_; rw [nr_mul]; /-> ⊢ (|c a| * nr (f a) + nr fun x => ∑ i ∈ s, c i * f i x) ≤ |c a| * nr (f a) + ∑ i ∈ s, |c i| * nr (f i) -/ linarith
variable [DecidableEq ι]
structure ON (s : Finset ι) (e : ι → E → ℝ) : Prop where
  r : ∀ i, Rapid (e i)
  o : ∀ i ∈ s, ∀ j ∈ s, ip (e i) (e j) = if i = j then 1 else 0
def Qf (s : Finset ι) (e : ι → E → ℝ) (f g : E → ℝ) := ip f g - ∑ i ∈ s, ip (e i) f * ip (e i) g
variable {s : Finset ι} {e : ι → E → ℝ}
theorem ON.d (he : ON s e) (i) : Decays₂ (e i) := (he.r i).decays₂
theorem ON.co (he : ON s e) (c) {i} (hi : i ∈ s) : ip (e i) (lc s c e) = c i := by
  rw [ip_lc' he.d (he.d i), sum_congr rfl fun j hj => by rw [he.o i hi j hj]]; /-> ⊢ (∑ j ∈ s, c j * if i = j then 1 else 0) = c i -/ simp [hi]
theorem ON.q (he : ON s e) (hf : Decays₂ f) (hg : Decays₂ g) : Qf s e f g = ip (fun x => f x - lc s (fun i => ip (e i) f) e x) (fun x => g x - lc s (fun i => ip (e i) g) e x) := by
  have := he.d
  --> this : ∀ (i : ι), Decays₂ (e i)
  ips
  --> ⊢ Qf s e f g = ip f g - ip (lc s (fun i => ip (e i) f) e) g - (ip f (lc s (fun i => ip (e i) g) e) - ip (lc s (fun i => ip (e i) f) e) (lc s (fun i => ip (e i) g) e))
  rw [ip_lc he.d (lc_d he.d), ip_lc he.d hg, ip_lc' he.d hf]
  --> ⊢ Qf s e f g = ip f g - ∑ i ∈ s, ip (e i) f * ip (e i) g - (∑ i ∈ s, ip (e i) g * ip f (e i) - ∑ i ∈ s, ip (e i) f * ip (e i) (lc s (fun i => ip (e i) g) e))
  simp +contextual only [he.co, Qf, ip_comm f (e _)]
  --> ⊢ … = ip f g - ∑ i ∈ s, ip (e i) f * ip (e i) g - (∑ x ∈ s, ip (e x) g * ip (e x) f - ∑ i ∈ s, ip (e i) f * ip (e i) g)
  simp only [mul_comm]; /-> ⊢ … = … - (∑ x ∈ s, ip (e x) f * ip (e x) g - ∑ i ∈ s, ip (e i) f * ip (e i) g) -/ ring
theorem ON.nn (he : ON s e) (hf : Decays₂ f) : 0 ≤ Qf s e f f := by rw [he.q hf hf]; /-> ⊢ 0 ≤ ip (fun x => f x - lc s (fun i => ip (e i) f) e x) fun x => f x - lc s (fun i => ip (e i) f) e x -/ exact ip_nn _
theorem ON.am (he : ON s e) (hf : Decays₂ f) (hg : Decays₂ g) {a : ℝ} (ha : 0 < a) : 2 * |Qf s e f g| ≤ a * Qf s e f f + Qf s e g g / a := by
  have := he.d
  --> this : ∀ (i : ι), Decays₂ (e i)
  rw [he.q hf hf, he.q hf hg, he.q hg hg]; /-> ⊢ 2 * |ip (fun x => f x - lc s (fun i => ip (e i) f) e x) fun x => g x - lc s (fun i => ip (e i) g) e x| ≤ (a * ip (fun x => f x - lc s (fun i => ip (e i) f) e x) fun x => f x - lc s (fun i => ip (e i) f) e x) + (ip (fun x => g x - lc s (fun i => ip (e i) g) e x) fun x => g x - lc s (fun i => ip (e i) g) e x) / a -/ exact ip_am (by fun_prop) (by fun_prop) ha
theorem ON.two (he : ON s e) (hf : Decays₂ f) (hg : Decays₂ g) (hu : Decays₂ u) {a : ℝ} (ha : 0 < a) (b c : ℝ) :
    0 ≤ 2 * (Qf s e f u * b) + 2 * (Qf s e g u * c) + a * Qf s e u u + (Qf s e f f * (b*b) + Qf s e g g * (c*c) + 2 * Qf s e f g * (b*c)) / a := by
  have := he.d
  --> this : ∀ (i : ι), Decays₂ (e i)
  have h := he.am hu (g := fun x => b * f x + c * g x) (by fun_prop) ha
  --> h : 2 * |Qf s e u fun x => b * f x + c * g x| ≤ a * Qf s e u u + (Qf s e (fun x => b * f x + c * g x) fun x => b * f x + c * g x) / a
  have k : ∀ u, Decays₂ u → Qf s e u (fun x => b * f x + c * g x) = b * Qf s e f u + c * Qf s e g u := fun u hu => by
    --> hu✝ : Decays₂ u✝;  h : 2 * |Qf s e u✝ fun x => b * f x + c * g x| ≤ a * Qf s e u✝ u✝ + …
    --> ⊢ (Qf s e u fun x => b * f x + c * g x) = b * Qf s e f u + c * Qf s e g u
    unfold Qf; ips; simp only [ip_comm u, mul_sub, mul_sum, mul_add, sum_add_distrib]
    --> ⊢ b * ip f u + c * ip g u - (∑ x ∈ s, ip (e x) u * (b * ip (e x) f) + ∑ x ∈ s, ip (e x) u * (c * ip (e x) g)) = b * ip f u - ∑ i ∈ s, b * (ip (e i) f * ip (e i) u) + (c * ip g u - ∑ i ∈ s, c * (ip (e i) g * ip (e i) u))
    simp only [mul_comm, mul_left_comm]; /-> ⊢ b * ip f u + c * ip g u - (∑ x ∈ s, b * ip (e x) f * ip (e x) u + ∑ x ∈ s, c * ip (e x) g * ip (e x) u) = … -/ ring
  have sy : Qf s e g f = Qf s e f g := by simp [Qf, ip_comm g f, mul_comm]
  rw [k u hu, k _ (by fun_prop), k f hf, k g hg, sy] at h
  --> h : 2 * |b * Qf s e f u + c * Qf s e g u| ≤ a * Qf s e u u + (b * (b * Qf s e f f + c * Qf s e f g) + c * (b * Qf s e f g + c * Qf s e g g)) / a
  have := neg_abs_le (b * Qf s e f u + c * Qf s e g u)
  --> this : -|b * Qf s e f u + c * Qf s e g u| ≤ b * Qf s e f u + c * Qf s e g u
  linear_combination h + 2 * this
def Rd (U : E → Config 2 → ℝ) (f : E → ℝ) (z : Config 2) : ℝ := ip f fun y => U y z
abbrev R2 (U : E → Config 2 → ℝ) := Rapid fun p : E × Config 2 => U p.1 p.2
variable {U : E → Config 2 → ℝ}
theorem R2.sl (hU : R2 U) (z) : Rapid fun y => U y z := rc hU (fun y => (y, z))
theorem R2.rd (hU : R2 U) (hf : Weight f) : Rapid (Rd U f) := ri hU hf (fun z y => (y,z))
theorem R2.ip {V : E → Config 2 → ℝ} (hU : R2 U) (hV : R2 V) (hf : Weight f) : Rapid fun z => ∫ y, f y * (U y z * V y z) := ri (Rapid.mul_slow hU (Rapid.slow hV)) hf (fun z y => (y,z))
theorem R2.ip1 {V : E → Config 2 → ℝ} (hU : R2 U) (hV : R2 V) : Rapid fun z => L.ip (U · z) (V · z) := by simpa [L.ip] using hU.ip hV (f := fun _ => 1) (by fun_prop)
theorem R2.bes (hU : R2 U) (he : ON s e) : ∑ i ∈ s, L.ip (Rd U (e i)) (Rd U (e i)) ≤ ∫ z, L.ip (U · z) (U · z) := by
  have a := fun i => hU.rd (he.r i).weight
  --> a : ∀ (i : ι), Rapid (Rd U (e i))
  have h : 0 ≤ ∫ z, (L.ip (U · z) (U · z) - ∑ i ∈ s, Rd U (e i) z * Rd U (e i) z) := integral_nonneg fun z => he.nn (hU.sl z).decays₂
  have b := hU.ip1 hU
  --> b : Rapid fun z => L.ip (fun x => U x z) fun x => U x z
  rw [integral_sub b.integrable (by fun_prop)] at h; isplit at h; /-> h : 0 ≤ (∫ (a : Config 2), L.ip (fun x => U x a) fun x => U x a) - ∑ i ∈ s, ∫ (a : Config 2), Rd U (e i) a * Rd U (e i) a -/ exact sub_nonneg.1 h
/-- absorbing two residuals -/
theorem R2.chan (hU : R2 U) (he : ON s e) {d : ℕ → E → ℝ} (hd : ∀ a, Decays₂ (d a)) {β : ℕ → Config 2 → ℝ} (hβ : ∀ a, Rapid (β a)) {l hl : ℝ} (l0 : 0 < l)
    (hh : |L.ip (β 0) (β 1)| ≤ hl) {c : ℕ → ℝ} (hc : ∀ a < 2, Qf s e (d a) (d a) ≤ c a) :
    0 ≤ l * ((∫ z, L.ip (U · z) (U · z)) - ∑ i ∈ s, L.ip (Rd U (e i)) (Rd U (e i))) + ∑ a ∈ range 2,
      (2 * (L.ip (Rd U (d a)) (β a) - ∑ i ∈ s, L.ip (e i) (d a) * L.ip (Rd U (e i)) (β a)) + c a / l * (L.ip (β a) (β a) + hl)) := by
  have a := fun i => hU.rd (he.r i).weight
  --> a : ∀ (i : ι), Rapid (Rd U (e i))
  have a' := fun i => hU.rd (hd i).weight
  --> a' : ∀ (i : ℕ), Rapid (Rd U (d i))
  have b := hU.ip1 hU
  --> b : Rapid fun z => L.ip (fun x => U x z) fun x => U x z
  generalize hN : (fun z => L.ip (U · z) (U · z)) = N at b ⊢
  --> N : Config 2 → ℝ;  hN : (fun z => L.ip (fun x => U x z) fun x => U x z) = N;  b : Rapid N
  --> ⊢ 0 ≤ l * (integral volume N - …) + …
  have h := int_nn fun z => he.two (hd 0) (hd 1) (hU.sl z).decays₂ l0 (β 0 z) (β 1 z)
  --> h : 0 ≤ ∫ (x : Config 2), (2 * ((Qf s e (d 0) fun y => U y x) * β 0 x) + 2 * ((Qf s e (d 1) fun y => U y x) * β 1 x) + l * Qf s e (fun y => U y x) fun y => U y x) + (Qf s e (d 0) (d 0) * (β 0 x * β 0 x) + Qf s e (d 1) (d 1) * (β 1 x * β 1 x) + 2 * Qf s e (d 0) (d 1) * (β 0 x * β 1 x)) / l
  have k : ∀ a z, Qf s e (d a) (U · z) * β a z = Rd U (d a) z * β a z - ∑ i ∈ s, L.ip (e i) (d a) * (Rd U (e i) z * β a z) := fun a z => by simp only [Qf, Rd, sub_mul, sum_mul, mul_assoc]
  have k' : ∀ z, Qf s e (U · z) (U · z) = N z - ∑ i ∈ s, Rd U (e i) z * Rd U (e i) z := fun z => by subst hN; /-> z : Config 2;  b : Rapid fun z => L.ip (fun x => U x z) fun x => U x z  ⊢ (Qf s e (fun x => U x z) fun x => U x z) = (fun z => L.ip (fun x => U x z) fun x => U x z) z - ∑ i ∈ s, Rd U (e i) z * Rd U (e i) z -/ rfl
  simp only [k, k'] at h
  --> h : 0 ≤ ∫ (x : Config 2), 2 * (Rd U (d 0) x * β 0 x - ∑ i ∈ s, L.ip (e i) (d 0) * (Rd U (e i) x * β 0 x)) + 2 * (Rd U (d 1) x * β 1 x - ∑ i ∈ s, L.ip (e i) (d 1) * (Rd U (e i) x * β 1 x)) + l * (N x - ∑ i ∈ s, Rd U (e i) x * Rd U (e i) x) + …
  isplit at h
  simp only [← ip.eq_1] at h
  --> h : 0 ≤ 2 * (L.ip (Rd U (d 0)) (β 0) - ∑ x ∈ s, L.ip (e x) (d 0) * L.ip (Rd U (e x)) (β 0)) + 2 * (L.ip (Rd U (d 1)) (β 1) - ∑ x ∈ s, L.ip (e x) (d 1) * L.ip (Rd U (e x)) (β 1)) + l * ((∫ (a : Config 2), N a) - ∑ x ∈ s, L.ip (Rd U (e x)) (Rd U (e x))) + (Qf s e (d 0) (d 0) * L.ip (β 0) (β 0) + Qf s e (d 1) (d 1) * L.ip (β 1) (β 1) + 2 * Qf s e (d 0) (d 1) * L.ip (β 0) (β 1)) / l
  have m := he.am (hd 0) (hd 1) one_pos
  --> m : 2 * |Qf s e (d 0) (d 1)| ≤ 1 * Qf s e (d 0) (d 0) + Qf s e (d 1) (d 1) / 1
  have c0 := hc 0 (by simp); have c1 := hc 1 (by simp)
  --> c0 : Qf s e (d 0) (d 0) ≤ c 0;  c1 : Qf s e (d 1) (d 1) ≤ c 1
  have m2 : 2 * Qf s e (d 0) (d 1) * L.ip (β 0) (β 1) ≤ (c 0 + c 1) * hl := by
    refine (le_abs_self _).trans ?_
    --> ⊢ |2 * Qf s e (d 0) (d 1) * L.ip (β 0) (β 1)| ≤ (c 0 + c 1) * hl
    rw [abs_mul, abs_mul, abs_two]; /-> ⊢ 2 * |Qf s e (d 0) (d 1)| * |L.ip (β 0) (β 1)| ≤ (c 0 + c 1) * hl -/ exact mul_le_mul (by linarith) hh (abs_nonneg _) (by linarith [abs_nonneg (Qf s e (d 0) (d 1))])
  have := div_le_div_of_nonneg_right (add_le_add (add_le_add (mul_le_mul_of_nonneg_right c0 (ip_nn (β 0))) (mul_le_mul_of_nonneg_right c1 (ip_nn (β 1)))) m2) l0.le
  --> this : (Qf s e (d 0) (d 0) * L.ip (β 0) (β 0) + Qf s e (d 1) (d 1) * L.ip (β 1) (β 1) + 2 * Qf s e (d 0) (d 1) * L.ip (β 0) (β 1)) / l ≤ (c 0 * L.ip (β 0) (β 0) + c 1 * L.ip (β 1) (β 1) + (c 0 + c 1) * hl) / l
  simp only [sum_range_succ, sum_range_zero]
  --> ⊢ 0 ≤ … + (0 + (2 * (L.ip (Rd U (d 0)) (β 0) - ∑ i ∈ s, L.ip (e i) (d 0) * L.ip (Rd U (e i)) (β 0)) + c 0 / l * (L.ip (β 0) (β 0) + hl)) + (2 * (L.ip (Rd U (d 1)) (β 1) - ∑ i ∈ s, L.ip (e i) (d 1) * L.ip (Rd U (e i)) (β 1)) + c 1 / l * (L.ip (β 1) (β 1) + hl)))
  linear_combination h + this
end
theorem f_in {n} {G : Config (n+1) → ℝ} (h : Integrable G) : ∫ x, G x = ∫ z : Config n, ∫ y, G (Matrix.vecCons y z) := by
  rw [integral_insertNth h 0]; simp only [Fin.insertNth_zero']; /-> ⊢ ∫ (z : Config n) (y : Space), G (Fin.cons y z) = ∫ (z : Config n) (y : Space), G (Matrix.vecCons y z) -/ rfl
theorem f_out {n} {G : Config (n+1) → ℝ} (h : Integrable G) : ∫ x, G x = ∫ y, ∫ z : Config n, G (Matrix.vecCons y z) := by
  have m := (volume_preserving_piFinSuccAbove (fun _ : Fin (n+1) => Space) 0).symm
  --> m : MeasurePreserving (⇑(MeasurableEquiv.piFinSuccAbove (fun x => Space) 0).symm) volume volume
  rw [← m.integral_comp', Measure.volume_eq_prod, integral_prod]
  --> ⊢ ∫ (x : Space) (y : Fin n → Space), G ((MeasurableEquiv.piFinSuccAbove (fun x => Space) 0).symm (x, y)) = …
  · simp [MeasurableEquiv.piFinSuccAbove, Fin.insertNthEquiv]; /-> ⊢ ∫ (x : Space) (y : Fin n → Space), G (Fin.cons x y) = ∫ (y : Space) (z : Config n), G (Matrix.vecCons y z) -/ rfl
  --> ⊢ Integrable (fun x => G ((MeasurableEquiv.piFinSuccAbove (fun x => Space) 0).symm x)) (volume.prod volume)
  · exact (m.integrable_comp_emb (MeasurableEquiv.measurableEmbedding _)).2 h
theorem f_22 {G : Config 4 → ℝ} (h : Integrable G) : ∫ x, G x = ∫ z : Config 2, ∫ y : Config 2, G ![y 0, z 0, y 1, z 1] := by
  let σ : Fin 2 ⊕ Fin 2 ≃ Fin 4 := ⟨Sum.elim ![0,2] ![1,3], ![.inl 0, .inr 0, .inl 1, .inr 1], by decide, by decide⟩
  have m := (volume_measurePreserving_sumPiEquivProdPi_symm (fun _ : Fin 2 ⊕ Fin 2 => Space)).trans (volume_measurePreserving_piCongrLeft (fun _ => Space) σ)
  --> m : MeasurePreserving (⇑((MeasurableEquiv.sumPiEquivProdPi fun x => Space).symm.trans (MeasurableEquiv.piCongrLeft (fun x => Space) σ))) volume volume
  rw [← m.integral_comp', Measure.volume_eq_prod, integral_prod_symm]
  --> ⊢ ∫ (y : Fin 2 → Space) (x : Fin 2 → Space), G (((MeasurableEquiv.sumPiEquivProdPi fun x => Space).symm.trans (MeasurableEquiv.piCongrLeft (fun x => Space) σ)) (x, y)) = …
  · sr; congr 1; ext1 i; /-> x✝¹ x✝ : Fin 2 → Space;  i : Fin 4  ⊢ … (x✝, x✝¹) i = ![x✝ 0, x✝¹ 0, x✝ 1, x✝¹ 1] i -/ fin_cases i <;> rfl
  --> ⊢ Integrable (fun x => G (((MeasurableEquiv.sumPiEquivProdPi fun x => Space).symm.trans (MeasurableEquiv.piCongrLeft (fun x => Space) σ)) x)) (volume.prod volume)
  · exact (m.integrable_comp_emb (MeasurableEquiv.measurableEmbedding _)).2 h
theorem relab {n} (σ : Fin n → Fin n) (G G' : Config n → ℝ) (e : ∀ x, G (x ∘ σ) = G' x) (h : σ.Bijective := by decide) : ∫ x, G x = ∫ x, G' x := by
  rw [← integral_relabel (.ofBijective σ h) G]; sr; /-> x✝ : Config n  ⊢ G (x✝ ∘ ⇑(Equiv.ofBijective σ h)) = G' x✝ -/ exact e _
def sw (f : Config 2 → ℝ) (y : Config 2) := f ![y 1, y 0]
theorem sw_eq (f) : sw f = fun y => f (y ∘ Equiv.swap 0 1) := by ext y; unfold sw; congr 1; ext1 i; /-> y : Config 2;  i : Fin (Nat.succ 1)  ⊢ ![y 1, y 0] i = (y ∘ ⇑(Equiv.swap 0 1)) i -/ fin_cases i <;> rfl
theorem int_sw (f : Config 2 → ℝ) : ∫ y, sw f y = ∫ y, f y := by rw [sw_eq, integral_relabel]
@[simp] theorem sw_sw (f) : sw (sw f) = f := by ext y; simp [sw, eta2]
theorem ip_sw (f g) : ip (sw f) (sw g) = ip f g := int_sw fun y => f y * g y
@[fun_prop] theorem sw_d {f} (h : Decays₂ f) : Decays₂ (sw f) := by
  have m := volume_measurePreserving_piCongrLeft (fun _ : Fin 2 => Space) (Equiv.swap 0 1)
  --> m : MeasurePreserving (⇑(MeasurableEquiv.piCongrLeft (fun x => Space) (Equiv.swap 0 1))) volume volume
  have e : ⇑(MeasurableEquiv.piCongrLeft (fun _ : Fin 2 => Space) (Equiv.swap 0 1)) = fun y => ![y 1, y 0] := by
    funext y i; /-> y : Fin 2 → Space;  i : Fin 2  ⊢ (MeasurableEquiv.piCongrLeft (fun x => Space) (Equiv.swap 0 1)) y i = ![y 1, y 0] i -/ fin_cases i <;> simp [MeasurableEquiv.coe_piCongrLeft, Equiv.piCongrLeft_apply_eq_cast]
  --> e : ⇑(MeasurableEquiv.piCongrLeft (fun x => Space) (Equiv.swap 0 1)) = fun y => ![y 1, y 0]
  rw [e] at m
  --> m : MeasurePreserving (fun y => ![y 1, y 0]) volume volume
  refine ⟨h.1.comp_measurePreserving m, fun n => (m.integrable_comp_of_integrable (h.2 n)).congr (.of_forall fun y => ?_)⟩
  --> n : ℕ;  y : Fin 2 → Space
  --> ⊢ ((fun x => (1 + ‖x‖) ^ n * (fun x => f x ^ 2) x) ∘ fun y => ![y 1, y 0]) y = (fun x => (1 + ‖x‖) ^ n * (fun x => sw f x ^ 2) x) y
  have : ‖![y 1, y 0]‖ = ‖y‖ := by nrm
  simp only [Function.comp, this, sw]
def tp (f g : Space → ℝ) (y : Config 2) := f (y 0) * g (y 1)
@[fun_prop] theorem tp_r {f g} (hf : Rapid f) (hg : Rapid g) : Rapid (tp f g) := hf.pair hg
@[fun_prop] theorem tp_d {f g} (hf : Rapid f) (hg : Rapid g) : Decays₂ (tp f g) := (tp_r hf hg).decays₂
theorem sw_tp (f g) : sw (tp f g) = tp g f := by ext y; /-> y : Config 2  ⊢ sw (tp f g) y = tp g f y -/ simp [sw, tp, mul_comm]
theorem ip_tp (f g f' g') : ip (tp f g) (tp f' g') = ip f f' * ip g g' := by
  have := integral_fintype_prod_volume_eq_prod (ι := Fin 2) ![fun x => f x * f' x, fun x => g x * g' x]
  --> this : ∫ (x : Fin 2 → Space), ∏ i, ![fun x => f x * f' x, fun x => g x * g' x] i (x i) = ∏ i, ∫ (x : Space), ![fun x => f x * f' x, fun x => g x * g' x] i x
  simp at this; unfold ip; rw [← this]; sr; unfold tp; /-> this : ∫ (x : Fin 2 → Space), f (x 0) * f' (x 0) * (g (x 1) * g' (x 1)) = (∫ (x : Space), f x * f' x) * ∫ (x : Space), g x * g' x;  x✝ : Config 2  ⊢ f (x✝ 0) * g (x✝ 1) * (f' (x✝ 0) * g' (x✝ 1)) = f (x✝ 0) * f' (x✝ 0) * (g (x✝ 1) * g' (x✝ 1)) -/ ring
def r0 (f : Space → ℝ) (t : Config 2 → ℝ) (y : Space) := ip f fun x => t ![x, y]
@[fun_prop] theorem r0_r {f t} (hf : Rapid f) (ht : Rapid t) : Rapid (r0 f t) := ri ht hf.weight (fun y x => ![x,y])
theorem ip_r0 {f g t} (hf : Rapid f) (hg : Rapid g) (ht : Rapid t) : ip (tp f g) t = ip g (r0 f t) := by
  rw [ip, (integral_two_particles (by fun_prop)).2]; simp only [ip, r0, ← integral_const_mul]; sr; simp [tp]; /-> x✝¹ x✝ : Space  ⊢ f x✝ * g x✝¹ * t ![x✝, x✝¹] = g x✝¹ * (f x✝ * t ![x✝, x✝¹]) -/ ring
def PP (M : ℕ) := range M ×ˢ range M
def ww (e : ℕ → Space → ℝ) (I : ℕ × ℕ) := tp (e I.1) (e I.2)
theorem ON.ww {M e} (h : ON (range M) e) : ON (PP M) (ww e) := ⟨fun i => tp_r (h.r _) (h.r _), fun i hi j hj => by
  --> ⊢ ip (L.ww e i) (L.ww e j) = if i = j then 1 else 0
  rw [PP, mem_product] at hi hj
  --> hi : i.1 ∈ range M ∧ i.2 ∈ range M;  hj : j.1 ∈ range M ∧ j.2 ∈ range M
  rw [L.ww, L.ww, ip_tp, h.o _ hi.1 _ hj.1, h.o _ hi.2 _ hj.2]; /-> ⊢ ((if i.1 = j.1 then 1 else 0) * if i.2 = j.2 then 1 else 0) = if i = j then 1 else 0 -/ grind⟩
end L
end
end

-- Module Ig
section
noncomputable section
namespace L
open QM QM.ECG Finset Real Numerics
theorem f0_eq (x) : f0 x = boys 0 x := by
  unfold f0; split; /-> h✝ : x < 123457e-8  ⊢ boys 0 x = boys 0 x -/ rfl
  --> h✝ : ¬x < 123457e-8  ⊢ √(π / x) / 2 * erf √x = boys 0 x
  have h : 0 < x := by linarith
  have s := sqrt_pos.2 h
  --> s : 0 < √x
  have := (softCoulomb_eq_boys 1 √x).symm.trans (softCoulomb_eq_erf 1 s.ne')
  --> this : 2 * 1 / √π * boys 0 (1 ^ 2 * √x ^ 2) = erf (1 * √x) / √x
  simp only [one_pow, one_mul, sq_sqrt h.le] at this
  --> this : 2 * 1 / √π * boys 0 x = erf √x / √x
  rw [sqrt_div pi_pos.le]; field_simp at this ⊢; /-> this : 2 * boys 0 x * √x = √π * erf √x  ⊢ √π * erf √x = 2 * boys 0 x * √x -/ linarith
theorem ainv_eq : ainv = qm_avg_inv := by ext u p; /-> u p : ℝ  ⊢ ainv u p = qm_avg_inv u p -/ simp [ainv, qm_avg_inv, f0_eq]
theorem avg_norm {N} {K : Matrix (Fin N) (Fin N) ℝ} {u} (hK : K.PosDef) (hu : u ≠ 0) (m) : avg K m (fun x => ‖combo u x‖) = anorm (cov K u u) (‖combo u m‖^2) := by
  have := avg_sq_div_norm hK hu m u 0 0
  --> this : (avg K m fun x => ‖combo u x - 0‖ ^ 2 / ‖combo u x - 0‖) = qm_avg_sq_div (cov K u u) (cov K u u) (cov K u u) (‖combo u m - 0‖ ^ 2) (inner ℝ (combo u m - 0) (combo u m - 0)) (‖combo u m - 0‖ ^ 2)
  simp only [sub_zero, real_inner_self_eq_norm_sq, show ∀ a : ℝ, a^2/a = a from fun a => by rw [sq, mul_self_div_self]] at this
  --> this : (avg K m fun x => ‖combo u x‖) = qm_avg_sq_div (cov K u u) (cov K u u) (cov K u u) (‖combo u m‖ ^ 2) (‖combo u m‖ ^ 2) (‖combo u m‖ ^ 2)
  rw [this]
  --> ⊢ qm_avg_sq_div (cov K u u) (cov K u u) (cov K u u) (‖combo u m‖ ^ 2) (‖combo u m‖ ^ 2) (‖combo u m‖ ^ 2) = anorm (cov K u u) (‖combo u m‖ ^ 2)
  have h : 0 < cov K u u := cov_pos hK hu
  generalize cov K u u = s at h
  --> s : ℝ;  h : 0 < s
  --> ⊢ qm_avg_sq_div s s s (‖combo u m‖ ^ 2) (‖combo u m‖ ^ 2) (‖combo u m‖ ^ 2) = anorm s (‖combo u m‖ ^ 2)
  obtain ⟨x, hx⟩ : ∃ x, ‖combo u m‖^2 = x * s := ⟨_, (div_mul_cancel₀ _ h.ne').symm⟩
  simp only [hx, anorm, qm_avg_sq_div, f0_eq, mul_div_cancel_right₀ _ h.ne', div_self h.ne']
  --> ⊢ 2 / √(π * s) * ((x * s + 3 / 2 * s) * boys 0 x - 1 * (2 * (x * s) + 3 / 2 * s) * boys 1 x + 1 ^ 2 * (x * s) * boys 2 x) = √(s / π) * (rexp (-x) + (2 * x + 1) * boys 0 x)
  have e : √(s/π) = s / √(π*s) := by rw [sqrt_div h.le, sqrt_mul pi_pos.le]; field_simp; /-> ⊢ √s ^ 2 = s -/ exact sq_sqrt h.le
  have a := boys_succ 0 x; have b := boys_succ 1 x
  --> a : (2 * ↑0 + 1) * boys 0 x = 2 * x * boys (0 + 1) x + rexp (-x)
  --> b : (2 * ↑1 + 1) * boys 1 x = 2 * x * boys (1 + 1) x + rexp (-x)
  norm_num at a b
  --> a : boys 0 x = 2 * x * boys 1 x + rexp (-x);  b : 3 * boys 1 x = 2 * x * boys 2 x + rexp (-x)
  rw [e]; /-> ⊢ … = s / √(π * s) * … -/ linear_combination (s / √(π*s)) * (2 * a - b)
def W (k : ℕ) (a : ℝ) (q p : Space) : ℝ := if k = 0 then 1 else if k = 1 then 3 * a - 2 * ‖q‖^2 else 1 / ‖p‖
theorem avg_W {N} {K : Matrix (Fin N) (Fin N) ℝ} {u} (hK : K.PosDef) (hu : u ≠ 0) (m v w P Q R k l a b) :
    avg K m (fun x => W k a (combo v x - Q) (combo u x - P) * W l b (combo w x - R) (combo u x - P)) =
    mom k l a b (cov K u u) (cov K v u) (cov K w u) (cov K v v) (cov K v w) (cov K w w) (‖combo u m - P‖^2) (inner ℝ (combo v m - Q) (combo u m - P)) (inner ℝ (combo w m - R) (combo u m - P))
      (‖combo v m - Q‖^2) (inner ℝ (combo v m - Q) (combo w m - R)) (‖combo w m - R‖^2) := by
  have A : ∀ v Q a, avg K m (fun x => 3 * a - 2 * ‖combo v x - Q‖^2) = 3 * (a - cov K v v) - 2 * ‖combo v m - Q‖^2 := fun v Q a => by
    --> ⊢ (avg K m fun x => 3 * a - 2 * ‖combo v x - Q‖ ^ 2) = 3 * (a - cov K v v) - 2 * ‖combo v m - Q‖ ^ 2
    rw [avg_sub hK _ (by fun_prop) (by fun_prop), avg_const hK, avg_const_mul, avg_sq hK]; /-> ⊢ 3 * a - 2 * (‖combo v m - Q‖ ^ 2 + 3 / 2 * cov K v v) = 3 * (a - cov K v v) - 2 * ‖combo v m - Q‖ ^ 2 -/ ring
  have B : ∀ v Q a, (fun x => (3 * a - 2 * ‖combo v x - Q‖^2) * (1 / ‖combo u x - P‖)) = fun x => (3*a) * (1 / ‖combo u x - P‖) - 2 * (‖combo v x - Q‖^2 / ‖combo u x - P‖) := by intros; ext; /-> ⊢ (3 * a✝ - 2 * ‖combo v✝ x✝ - Q✝‖ ^ 2) * (1 / ‖combo u x✝ - P‖) = 3 * a✝ * (1 / ‖combo u x✝ - P‖) - 2 * (‖combo v✝ x✝ - Q✝‖ ^ 2 / ‖combo u x✝ - P‖) -/ ring
  unfold W mom; rw [ainv_eq]
  split_ifs <;> try simp only [one_mul, mul_one, avg_const hK, A, avg_inv hK hu]
  --> h✝³ : ¬k = 0;  h✝² : k = 1;  h✝¹ : ¬l = 0;  h✝ : l = 1
  --> ⊢ (avg K m fun x => (3 * a - 2 * ‖combo v x - Q‖ ^ 2) * (3 * b - 2 * ‖combo w x - R‖ ^ 2)) = (3 * (a - cov K v v) - 2 * ‖combo v m - Q‖ ^ 2) * (3 * (b - cov K w w) - 2 * ‖combo w m - R‖ ^ 2) + 8 * cov K v w * inner ℝ (combo v m - Q) (combo w m - R) + 6 * cov K v w * cov K v w
  · rw [show (fun x => (3 * a - 2 * ‖combo v x - Q‖^2) * (3 * b - 2 * ‖combo w x - R‖^2)) = fun x => (3*a) * (3 * b - 2 * ‖combo w x - R‖^2) - (6*b) * ‖combo v x - Q‖^2 + 4 * (‖combo v x - Q‖^2 * ‖combo w x - R‖^2) by ext; /-> ⊢ (3 * a - 2 * ‖combo v x✝ - Q‖ ^ 2) * (3 * b - 2 * ‖combo w x✝ - R‖ ^ 2) = 3 * a * (3 * b - 2 * ‖combo w x✝ - R‖ ^ 2) - 6 * b * ‖combo v x✝ - Q‖ ^ 2 + 4 * (‖combo v x✝ - Q‖ ^ 2 * ‖combo w x✝ - R‖ ^ 2) -/ ring,
      avg_add hK _ (by fun_prop) (by fun_prop), avg_sub hK _ (by fun_prop) (by fun_prop), avg_const_mul, avg_const_mul, avg_const_mul, A, avg_sq hK, avg_sq_mul_sq hK]; /-> ⊢ 3 * a * … - 6 * b * (‖combo v m - Q‖ ^ 2 + 3 / 2 * cov K v v) + 4 * ((‖combo v m - Q‖ ^ 2 + 3 / 2 * cov K v v) * (‖combo w m - R‖ ^ 2 + 3 / 2 * cov K w w) + 2 * cov K v w * … + 3 / 2 * cov K v w ^ 2) = (3 * (a - cov K v v) - 2 * ‖combo v m - Q‖ ^ 2) * (3 * (b - cov K w w) - 2 * ‖combo w m - R‖ ^ 2) + 8 * cov K v w * inner ℝ (combo v m - Q) (combo w m - R) + 6 * cov K v w * cov K v w -/ ring
  --> h✝³ : ¬k = 0;  h✝² : k = 1;  h✝¹ : ¬l = 0;  h✝ : ¬l = 1
  --> ⊢ (avg K m fun x => (3 * a - 2 * ‖combo v x - Q‖ ^ 2) * (1 / ‖combo u x - P‖)) = 3 * a * qm_avg_inv (cov K u u) (‖combo u m - P‖ ^ 2) - 2 * qm_avg_sq_div (cov K u u) (cov K v u) (cov K v v) (‖combo u m - P‖ ^ 2) … (‖combo v m - Q‖ ^ 2)
  · rw [B, avg_sub hK _ (by fun_prop) (by fun_prop), avg_const_mul, avg_const_mul, avg_inv hK hu, avg_sq_div_norm hK hu]
  --> h✝³ : ¬k = 0;  h✝² : ¬k = 1;  h✝¹ : ¬l = 0;  h✝ : l = 1
  --> ⊢ (avg K m fun x => 1 / ‖combo u x - P‖ * (3 * b - 2 * ‖combo w x - R‖ ^ 2)) = 3 * b * qm_avg_inv (cov K u u) (‖combo u m - P‖ ^ 2) - 2 * qm_avg_sq_div (cov K u u) (cov K w u) (cov K w w) (‖combo u m - P‖ ^ 2) … (‖combo w m - R‖ ^ 2)
  · simp only [mul_comm (1 / ‖(_ : Space)‖)]; /-> ⊢ (avg K m fun x => (3 * b - 2 * ‖combo w x - R‖ ^ 2) * (1 / ‖combo u x - P‖)) = … -/ rw [B, avg_sub hK _ (by fun_prop) (by fun_prop), avg_const_mul, avg_const_mul, avg_inv hK hu, avg_sq_div_norm hK hu]
  --> h✝³ : ¬k = 0;  h✝² : ¬k = 1;  h✝¹ : ¬l = 0;  h✝ : ¬l = 1
  --> ⊢ (avg K m fun x => 1 / ‖combo u x - P‖ * (1 / ‖combo u x - P‖)) = qm_avg_inv_sq (cov K u u) (‖combo u m - P‖ ^ 2)
  · rw [← avg_inv_sq hK hu]; congr 1; ext; /-> ⊢ 1 / ‖combo u x✝ - P‖ * (1 / ‖combo u x✝ - P‖) = 1 / ‖combo u x✝ - P‖ ^ 2 -/ ring
def pt (x y z : ℝ) : Space := !₂[x,y,z]
@[simp] theorem pt0 (x y z) : pt x y z 0 = x := rfl
@[simp] theorem pt1 (x y z) : pt x y z 1 = y := rfl
@[simp] theorem pt2 (x y z) : pt x y z 2 = z := rfl
theorem inn3 (x y : Space) : inner ℝ x y = x 0 * y 0 + x 1 * y 1 + x 2 * y 2 := by simp [PiLp.inner_apply, Fin.sum_univ_three, mul_comm]
theorem nsq3 (x : Space) : ‖x‖^2 = x 0 * x 0 + x 1 * x 1 + x 2 * x 2 := by rw [← inn3, real_inner_self_eq_norm_sq]
macro "co3" : tactic => `(tactic| simp only [nsq3, inn3, combo, cov, act, Fin.sum_univ_two, Fin.sum_univ_one, PiLp.add_apply, PiLp.sub_apply, PiLp.smul_apply, PiLp.neg_apply, PiLp.zero_apply, Pi.add_apply, smul_eq_mul, pt0, pt1, pt2, Matrix.of_apply, Matrix.cons_val])
def nu (C : ℕ) := pt 0 0 (zc C)
def ga (a : ℝ) (P x : Space) := exp (-a * ‖x - P‖^2)
theorem ga_t {a} (h : 0 < a) (P) : Trial (ga a P) := by unfold ga; /-> ⊢ Trial fun x => rexp (-a * ‖x - P‖ ^ 2) -/ fun_prop (disch := positivity)
def wa (k C : ℕ) (a : ℝ) (P x : Space) := W k a (a • (x - P)) (x - nu C) * ga a P x
theorem wa0 (C a P) : wa 0 C a P = ga a P := by ext; /-> ⊢ wa 0 C a P x✝ = ga a P x✝ -/ simp [wa, W]
theorem wa_d {a} (h : 0 < a) (k C P) : Decays₂ (wa k C a P) := by
  have := ga_t h P
  --> this : Trial (ga a P)
  unfold wa W; /-> ⊢ Decays₂ fun x => (if k = 0 then 1 else if k = 1 then 3 * a - 2 * ‖a • (x - P)‖ ^ 2 else 1 / ‖x - nu C‖) * ga a P x -/ split_ifs <;> fun_prop
theorem sq3 {u : ℝ} (h : 0 ≤ u) : √u^3 = u * √u := by rw [pow_succ, sq_sqrt h]
theorem el1_eq {a b} (ha : 0 < a) (hb : 0 < b) (k l C x y z X Y Z) : ip (wa k C a (pt x y z)) (wa l C b (pt X Y Z)) = el1 k l C a x y z b X Y Z := by
  have pd : ∀ a : ℝ, 0 < a → (!![a]).PosDef := fun a h => by
    --> ha : 0 < a✝;  h : 0 < a  ⊢ !![a].PosDef
    convert Matrix.PosDef.diagonal (d := fun _ : Fin 1 => a) fun _ => h
    --> ⊢ !![a] = Matrix.diagonal fun x => a
    ext i j; fin_cases i; fin_cases j; /-> ⊢ !![a] ((fun i => i) ⟨0, ⋯⟩) ((fun i => i) ⟨0, ⋯⟩) = Matrix.diagonal (fun x => a) ((fun i => i) ⟨0, ⋯⟩) ((fun i => i) ⟨0, ⋯⟩) -/ rfl
  have hK : (!![a] + !![b])⁻¹ = !![1/(a+b)] := Matrix.inv_eq_left_inv (by ext i j; fin_cases i; fin_cases j; simp; /-> ⊢ (a + b)⁻¹ * (a + b) = 1 -/ field_simp)
  have := integral_mul_gauss_mul (pd a ha) (pd b hb) ![pt x y z] ![pt X Y Z] (fun u => W k a (combo ![a] u - a • pt x y z) (combo ![1] u - nu C) * W l b (combo ![b] u - b • pt X Y Z) (combo ![1] u - nu C))
  rw [avg_W ((pd a ha).add (pd b hb)).inv (by simp)] at this
  rw [ip, ← (volume_preserving_funUnique (Fin 1) Space).integral_comp']
  --> ⊢ ∫ (x_1 : Fin 1 → Space), wa k C a (pt x y z) ((MeasurableEquiv.funUnique (Fin 1) Space) x_1) * wa l C b (pt X Y Z) ((MeasurableEquiv.funUnique (Fin 1) Space) x_1) = el1 k l C a x y z b X Y Z
  refine Eq.trans ?_ (this.trans ?_)
  --> ⊢ … = ∫ (x_1 : Config 1), W k a (combo ![a] x_1 - a • pt x y z) (combo ![1] x_1 - nu C) * W l b (combo ![b] x_1 - b • pt X Y Z) (combo ![1] x_1 - nu C) * (gauss !![a] ![pt x y z] x_1 * gauss !![b] ![pt X Y Z] x_1)
  · sr; simp [wa, ga, gauss, combo, smul_sub]; /-> x✝ : Fin 1 → Space  ⊢ W k a (a • x✝ 0 - a • pt x y z) (x✝ 0 - nu C) * rexp (-(a * ‖x✝ 0 - pt x y z‖ ^ 2)) * (W l b (b • x✝ 0 - b • pt X Y Z) (x✝ 0 - nu C) * rexp (-(b * ‖x✝ 0 - pt X Y Z‖ ^ 2))) = W k a (a • x✝ 0 - a • pt x y z) (x✝ 0 - nu C) * W l b (b • x✝ 0 - b • pt X Y Z) (x✝ 0 - nu C) * (rexp (-(a * ‖x✝ 0 - pt x y z‖ ^ 2)) * rexp (-(b * ‖x✝ 0 - pt X Y Z‖ ^ 2))) -/ ring
  · simp only [el1, ov1, overlap, centre, hK, gauss, ← exp_add, nu]
    congr 1
    · congr 1
      · congr 1; co3; field_simp; /-> ⊢ -(a * ((a * x + b * X - (a + b) * x) ^ 2 + (a * y + b * Y - (a + b) * y) ^ 2 + (a * z + b * Z - (a + b) * z) ^ 2)) + -(b * ((a * x + b * X - (a + b) * X) ^ 2 + (a * y + b * Y - (a + b) * Y) ^ 2 + (a * z + b * Z - (a + b) * Z) ^ 2)) = -(a * b * (a + b) * ((x - X) ^ 2 + (y - Y) ^ 2 + (z - Z) ^ 2)) -/ ring
      --> ⊢ √(π ^ 1 / (!![a] + !![b]).det) ^ 3 = π * (1 / (a + b)) * √(π * (1 / (a + b)))
      · rw [← sq3 (by positivity)]; /-> ⊢ √(π ^ 1 / (!![a] + !![b]).det) ^ 3 = √(π * (1 / (a + b))) ^ 3 -/ simp [div_eq_mul_inv]
    · congr 1 <;> co3 <;> field_simp <;> ring
theorem ov1_eq {a b} (ha : 0 < a) (hb : 0 < b) (x y z X Y Z) : ip (ga a (pt x y z)) (ga b (pt X Y Z)) = ov1 a x y z b X Y Z := by
  simpa [wa0, el1, mom] using el1_eq ha hb 0 0 0 x y z X Y Z
def pot (m a b : ℝ) (x : Space) := m - a / ‖x - nu 0‖ - b / ‖x - nu 1‖
@[fun_prop] theorem pot_w (m a b) : Weight₂ (pot m a b) := by unfold pot; /-> ⊢ Weight₂ fun x => m - a / ‖x - nu 0‖ - b / ‖x - nu 1‖ -/ fun_prop
theorem ga_green {a} (h : 0 < a) (P) {v f} (hv : Weight₂ v) (hf : Trial f) : form₁ v (ga a P) f = ip (fun x => wa 1 0 a P x + v x * ga a P x) f := by
  have := ga_t h P; have := wa_d h 1 0 P
  --> this✝ : Trial (ga a P);  this : Decays₂ (wa 1 0 a P)
  refine green₁ [] hv.weight (ga_t h P) hf (Decays₂.weight (by fun_prop)) (fun x _ => ?_) fun x _ => ?_
  --> x : Space;  x✝ : x ∉ []  ⊢ ContDiffAt ℝ 2 (ga a P) x
  · exact (contDiff_const.mul ((contDiff_norm_sq ℝ).comp (contDiff_id.sub contDiff_const))).exp.contDiffAt
  --> x : Space;  x✝ : x ∉ []  ⊢ -lap (ga a P) x / 2 + v x * ga a P x = wa 1 0 a P x + v x * ga a P x
  · have : ga a P = gto a P 0 := by ext; /-> ⊢ ga a P x✝ = gto a P 0 x✝ -/ simp [gto, ga]
    congr 1; rw [this, lap_gto]; simp [Fin.sum_univ_three, gto, Fin.prod_univ_three, wa, W, ga, nsq3]; ring
def PD (a c b : ℝ) := 0 < a ∧ 0 < b ∧ c * c < a * b
theorem PD.m {a c b} (h : PD a c b) : (!![a,c;c,b]).PosDef := by
  refine .of_dotProduct_mulVec_pos (by ext i j; fin_cases i <;> fin_cases j <;> rfl) fun x hx => ?_
  --> x : Fin 2 → ℝ;  hx : x ≠ 0  ⊢ 0 < star x ⬝ᵥ !![a, c; c, b].mulVec x
  obtain ⟨ha, hb, hc⟩ := h
  --> ha : 0 < a;  hb : 0 < b;  hc : c * c < a * b
  simp [dotProduct, Matrix.mulVec]
  --> ⊢ 0 < x 0 * (a * x 0 + c * x 1) + x 1 * (c * x 0 + b * x 1)
  by_cases h : x 1 = 0
  --> h : x 1 = 0
  · have : x 0 ≠ 0 := fun k => hx (by ext i; /-> k : x 0 = 0;  i : Fin 2  ⊢ x i = 0 i -/ fin_cases i <;> assumption)
    simp only [h]; /-> ⊢ 0 < x 0 * (a * x 0 + c * 0) + 0 * (c * x 0 + b * 0) -/ nlinarith [mul_pos ha (mul_self_pos.2 this)]
  --> h : ¬x 1 = 0
  · refine pos_of_mul_pos_right ?_ ha.le
    --> ⊢ 0 < a * (x 0 * (a * x 0 + c * x 1) + x 1 * (c * x 0 + b * x 1))
    nlinarith [mul_pos (sub_pos.2 hc) (mul_self_pos.2 h), sq_nonneg (a * x 0 + c * x 1)]
def gb (a c b : ℝ) (S T : Space) := gauss !![a,c;c,b] ![S,T]
theorem gb_t {a c b} (h : PD a c b) (S T) : Trial (gb a c b S T) := trial_gauss h.m _
def wb (k C : ℕ) (a c b : ℝ) (S T : Space) (y : Config 2) := (if k = 3 then ‖y 0 - y 1‖ else W k a (combo ![a,c] y - combo ![a,c] ![S,T]) (y 0 - nu C)) * gb a c b S T y
theorem wb0 (C a c b S T) : wb 0 C a c b S T = gb a c b S T := by ext; /-> x✝ : Config 2  ⊢ wb 0 C a c b S T x✝ = gb a c b S T x✝ -/ simp [wb, W]
theorem wb_d {a c b} (h : PD a c b) (k C S T) : Decays₂ (wb k C a c b S T) := by
  have := gb_t h S T
  --> this : Trial (gb a c b S T)
  unfold wb W; /-> ⊢ Decays₂ fun y => (if k = 3 then ‖y 0 - y 1‖ else if k = 0 then 1 else if k = 1 then 3 * a - 2 * ‖combo ![a, c] y - combo ![a, c] ![S, T]‖ ^ 2 else 1 / ‖y 0 - nu C‖) * gb a c b S T y -/ split_ifs <;> fun_prop
theorem wb_r {a c b} (h : PD a c b) (C S T) : Rapid (wb 1 C a c b S T) := by
  have := gb_t h S T
  --> this : Trial (gb a c b S T)
  unfold wb W; norm_num only [if_true, if_false]; /-> ⊢ Rapid fun y => (3 * a - 2 * ‖combo ![a, c] y - combo ![a, c] ![S, T]‖ ^ 2) * gb a c b S T y -/ fun_prop
theorem gb_sw (a c b S T) : sw (gb a c b S T) = gb b c a T S := by ext y; simp only [sw, gb, gauss]; congr 1; co3; /-> y : Config 2  ⊢ (long) -/ ring
theorem gb_tp (a b S T) : tp (ga a S) (ga b T) = gb a 0 b S T := by ext y; simp only [tp, ga, gb, gauss, ← exp_add]; congr 1; co3; ring
theorem gb_sl {a c b} (h : 0 < a) (S T x y) : gb a c b S T ![x,y] = exp (-(b - c*c/a) * ‖y - T‖^2) * ga a (S - (c/a) • (y - T)) x := by
  simp only [ga, gb, gauss, ← exp_add]; congr 1; co3; field_simp; ring
theorem wb_sl {a c b} (h : 0 < a) (S T x y) : wb 1 0 a c b S T ![x,y] = exp (-(b - c*c/a) * ‖y - T‖^2) * wa 1 0 a (S - (c/a) • (y - T)) x := by
  rw [wb, wa, gb_sl h, mul_left_comm, if_neg (by decide)]; congr 3; ext i; co3; field_simp; /-> i : Fin 3  ⊢ a * x.ofLp i + c * y.ofLp i - (a * S.ofLp i + c * T.ofLp i) = a * x.ofLp i - (a * S.ofLp i - c * (y.ofLp i - T.ofLp i)) -/ ring
theorem inv2 {a c b h : ℝ} (e : h * (a*b - c*c) = 1) : (!![a,c;c,b])⁻¹ = !![b*h, -c*h; -c*h, a*h] :=
  Matrix.inv_eq_left_inv (by ext i j; /-> i j : Fin 2  ⊢ (!![b * h, -c * h; -c * h, a * h] * !![a, c; c, b]) i j = 1 i j -/ fin_cases i <;> fin_cases j <;> simp <;> linarith)
theorem cmb (y : Config 2) : combo ![1,0] y = y 0 ∧ combo ![1,-1] y = y 0 - y 1 := by simp [combo, sub_eq_add_neg]
theorem rat2_eq {k0 k1 k2 : ℝ} (hK : (!![k0,k1;k1,k2]).PosDef) {k l} (hl : l ≠ 3) (hk : k = 3 → l = 0) (C a c s t A G B x0 y0 S x1 y1 T) {m : Config 2}
    (hm : m = ![pt 0 0 s + (k0*A+k1*G) • pt x0 y0 (S-s) + (k0*G+k1*B) • pt x1 y1 (T-t), pt 0 0 t + (k1*A+k2*G) • pt x0 y0 (S-s) + (k1*G+k2*B) • pt x1 y1 (T-t)])
    {Q R} (hQ : Q = combo ![a,c] ![pt 0 0 s, pt 0 0 t]) (hR : combo ![A,G] m - R = -(combo ![a,c] m - Q)) :
    avg !![k0,k1;k1,k2] m (fun y => (if k = 3 then ‖y 0 - y 1‖ else W k a (combo ![a,c] y - Q) (y 0 - nu C)) * W l A (combo ![A,G] y - R) (y 0 - nu C)) =
      rat2 k l C a c s t A G B (S-s) (T-t) (x0*x0+y0*y0) (x1*x1+y1*y1) (x0*x1+y0*y1) k0 k1 k2 := by
  by_cases h : k = 3
  --> h : k = 3
  · simp only [rat2, h, hk h, W, if_true, mul_one, ← (cmb _).2]
    rw [avg_norm hK (by simp), hm]; congr 1 <;> co3 <;> ring
  --> h : ¬k = 3
  · simp only [rat2, h, if_false]
    have := avg_W hK (u := ![1,0]) (by simp) m ![a,c] ![A,G] (nu C) Q R k l a A
    simp only [(cmb _).1] at this
    rw [this, hR, hm, hQ, nu]; congr 1 <;> co3 <;> ring
theorem el2_eq {a c b A G B} (p : PD a c b) (q : PD A G B) {k l} (hl : l ≠ 3) (hk : k = 3 → l = 0) (C s t x0 y0 S x1 y1 T) :
    ip (wb k C a c b (pt 0 0 s) (pt 0 0 t)) (wb l C A G B (pt x0 y0 S) (pt x1 y1 T)) = el2 k l C a c b s t A G B S T (x0*x0+y0*y0) (x1*x1+y1*y1) (x0*x1+y0*y1) := by
  have pq := p.m.add q.m
  --> pq : (!![a, c; c, b] + !![A, G; G, B]).PosDef
  have ad : !![a,c;c,b] + !![A,G;G,B] = !![a+A,c+G;c+G,b+B] := by simp
  have dp := pq.det_pos
  --> dp : 0 < (!![a, c; c, b] + !![A, G; G, B]).det
  rw [ad, Matrix.det_fin_two_of] at dp
  --> dp : 0 < (a + A) * (b + B) - (c + G) * (c + G)
  obtain ⟨h, hh⟩ : ∃ h, 1 / ((a+A)*(b+B) - (c+G)*(c+G)) = h := ⟨_, rfl⟩
  have e : h * ((a+A)*(b+B) - (c+G)*(c+G)) = 1 := by rw [← hh, one_div_mul_cancel dp.ne']
  have h0 : 0 < h := by rw [← hh]; /-> ⊢ 0 < 1 / ((a + A) * (b + B) - (c + G) * (c + G)) -/ positivity
  have hK := pq.inv
  --> hK : (!![a, c; c, b] + !![A, G; G, B])⁻¹.PosDef
  rw [ad, inv2 e] at hK
  --> hK : !![(b + B) * h, -(c + G) * h; -(c + G) * h, (a + A) * h].PosDef
  have hm : centre !![a,c;c,b] !![A,G;G,B] ![pt 0 0 s, pt 0 0 t] ![pt x0 y0 S, pt x1 y1 T] = ![pt 0 0 s + ((b+B)*h*A+ -(c+G)*h*G) • pt x0 y0 (S-s) + ((b+B)*h*G+ -(c+G)*h*B) • pt x1 y1 (T-t), pt 0 0 t + (-(c+G)*h*A+(a+A)*h*G) • pt x0 y0 (S-s) + (-(c+G)*h*G+(a+A)*h*B) • pt x1 y1 (T-t)] := by
    rw [centre, ad, inv2 e]; ext i j; /-> i : Fin 2;  j : Fin 3  ⊢ (act !![(b + B) * h, -(c + G) * h; -(c + G) * h, (a + A) * h] (act !![a, c; c, b] ![pt 0 0 s, pt 0 0 t] + act !![A, G; G, B] ![pt x0 y0 S, pt x1 y1 T]) i).ofLp j = (… i).ofLp j -/ fin_cases i <;> fin_cases j <;> simp [act, combo] <;> first | ring1 | linear_combination s * e | linear_combination t * e
  simp only [ip, wb, if_neg hl, mul_mul_mul_comm _ (gb _ _ _ _ _ _)]
  --> ⊢ ∫ (x : Config 2), (if k = 3 then ‖x 0 - x 1‖ else W k a (combo ![a, c] x - combo ![a, c] ![pt 0 0 s, pt 0 0 t]) (x 0 - nu C)) * W l A (combo ![A, G] x - combo ![A, G] ![pt x0 y0 S, pt x1 y1 T]) (x 0 - nu C) * (gb a c b (pt 0 0 s) (pt 0 0 t) x * gb A G B (pt x0 y0 S) (pt x1 y1 T) x) = …
  unfold gb
  --> ⊢ ∫ (x : Config 2), … * (gauss !![a, c; c, b] ![pt 0 0 s, pt 0 0 t] x * gauss !![A, G; G, B] ![pt x0 y0 S, pt x1 y1 T] x) = …
  rw [integral_mul_gauss_mul p.m q.m, ad, inv2 e, rat2_eq hK hl hk C a c s t A G B x0 y0 S x1 y1 T hm rfl (by
    --> ⊢ combo ![A, G] (centre !![a, c; c, b] !![A, G; G, B] ![pt 0 0 s, pt 0 0 t] ![pt x0 y0 S, pt x1 y1 T]) - … = -(combo ![a, c] (centre !![a, c; c, b] !![A, G; G, B] ![pt 0 0 s, pt 0 0 t] ![pt x0 y0 S, pt x1 y1 T]) - combo ![a, c] ![pt 0 0 s, pt 0 0 t])
    rw [hm]; ext j; fin_cases j <;> simp [combo]
    · linear_combination (A*x0+G*x1) * e
    · linear_combination (A*y0+G*y1) * e
    · linear_combination (A*(S-s)+G*(T-t)) * e)]
  --> ⊢ overlap !![a, c; c, b] !![A, G; G, B] ![pt 0 0 s, pt 0 0 t] ![pt x0 y0 S, pt x1 y1 T] * rat2 k l C a c s t A G B (S - s) (T - t) (x0 * x0 + y0 * y0) (x1 * x1 + y1 * y1) (x0 * x1 + y0 * y1) ((b + B) * h) (-(c + G) * h) ((a + A) * h) = …
  simp only [el2, hh]
  have key : ∀ {P : Prop} [Decidable P] {o o' r : ℝ}, (P → r = 1) → o = o' → o * r = if P then o' else o' * r := by intros; /-> P✝ : Prop;  a✝¹ : P✝ → r✝ = 1;  a✝ : o✝ = o'✝  ⊢ o✝ * r✝ = if P✝ then o'✝ else o'✝ * r✝ -/ split <;> simp_all
  refine key (by rintro ⟨rfl, rfl⟩; simp [rat2, mom]) ?_
  --> ⊢ … = rexp (h * ((c * c - a * b) * (A * ((S - s) * (S - s) + (x0 * x0 + y0 * y0)) + G * (2 * ((S - s) * (T - t) + (x0 * x1 + y0 * y1))) + B * ((T - t) * (T - t) + (x1 * x1 + y1 * y1))) + (G * G - A * B) * (a * ((S - s) * (S - s) + (x0 * x0 + y0 * y0)) + c * (2 * ((S - s) * (T - t) + (x0 * x1 + y0 * y1))) + b * ((T - t) * (T - t) + (x1 * x1 + y1 * y1))))) * (pi3 * h * √h)
  rw [overlap, hm, ad, Matrix.det_fin_two_of, div_eq_mul_one_div, hh, sq3 (by positivity), sqrt_mul (by positivity), sqrt_sq pi_pos.le]
  congr 1; swap; /-> ⊢ π ^ 2 * h * (π * √h) = pi3 * h * √h -/ · unfold pi3; /-> ⊢ π ^ 2 * h * (π * √h) = π * π * π * h * √h -/ ring
  have one : ∀ u v : ℝ, let y0 := ((b+B)*h*A+ -(c+G)*h*G) * u + ((b+B)*h*G+ -(c+G)*h*B) * v
      let y1 := (-(c+G)*h*A+(a+A)*h*G) * u + (-(c+G)*h*G+(a+A)*h*B) * v;
      -(a*y0^2+2*c*y0*y1+b*y1^2 + A*(y0-u)^2+2*G*(y0-u)*(y1-v)+B*(y1-v)^2) = h*((c*c-a*b)*(A*u*u+2*G*u*v+B*v*v)+(G*G-A*B)*(a*u*u+2*c*u*v+b*v*v)) := fun u v => by
    --> u v : ℝ  ⊢ (long)
    intro y0 y1
    --> hm : centre !![a, c; c, b] !![A, G; G, B] ![pt 0 0 s, pt 0 0 t] ![pt x0 y0✝ S, pt x1 y1✝ T] = ![pt 0 0 s + … • pt x0 y0✝ (S - s) + … • pt x1 y1✝ (T - t), pt 0 0 t + … • pt x0 y0✝ (S - s) + … • pt x1 y1✝ (T - t)]
    --> ⊢ -(a * y0 ^ 2 + 2 * c * y0 * y1 + b * y1 ^ 2 + A * (y0 - u) ^ 2 + 2 * G * (y0 - u) * (y1 - v) + B * (y1 - v) ^ 2) = h * ((c * c - a * b) * (A * u * u + 2 * G * u * v + B * v * v) + (G * G - A * B) * (a * u * u + 2 * c * u * v + b * v * v))
    linear_combination (exp := 1) ((A*u*u+2*G*u*v+B*v*v) - (y0*(A*u+G*v)+y1*(G*u+B*v))) * e
  simp only [gauss, ← exp_add]; congr 1; co3
  simp only at one
  linear_combination one x0 x1 + one y0 y1 + one (S-s) (T-t)
theorem ga_mul {a b} (ha : 0 < a) (hb : 0 < b) (P Q x) : ga a P x * ga b Q x = exp (-(a*b/(a+b) * ‖P-Q‖^2)) * ga (a+b) ((a/(a+b)) • P + (b/(a+b)) • Q) x := by
  simp only [ga, ← exp_add]; congr 1; co3; field_simp; ring
theorem ga_rr {a b} (ha : 0 < a) (hb : 0 < b) (P Q) : ∫ y : Config 2, ‖y 0 - y 1‖ * tp (ga a P) (ga b Q) y = √(π/a)^3 * √(π/b)^3 * anorm (1/a+1/b) (‖P-Q‖^2) := by
  have p : PD (1/a) 0 (1/b) := ⟨by positivity, by positivity, by rw [mul_zero]; /-> ⊢ 0 < 1 / a * (1 / b) -/ positivity⟩
  have := avg_norm p.m (u := ![1,-1]) (by simp) ![P,Q]
  --> this : (avg !![1 / a, 0; 0, 1 / b] ![P, Q] fun x => ‖combo ![1, -1] x‖) = anorm (cov !![1 / a, 0; 0, 1 / b] ![1, -1] ![1, -1]) (‖combo ![1, -1] ![P, Q]‖ ^ 2)
  rw [avg, inv2 (h := a*b) (by field_simp; ring), Matrix.det_fin_two_of, show π^2 * (1/a*(1/b) - 0*0) = π/a * (π/b) by ring, sqrt_mul (by positivity), div_eq_iff (by positivity),
    show 1/b*(a*b) = a by field_simp, show 1/a*(a*b) = b by field_simp] at this
  --> this : ∫ (x : Config (Nat.succ 0).succ), ‖combo ![1, -1] x‖ * gauss !![a, -0 * (a * b); -0 * (a * b), b] ![P, Q] x = … * (√(π / a) * √(π / b)) ^ 3
  simp only [(cmb _).2, neg_zero, zero_mul] at this
  --> this : ∫ (x : Config (Nat.succ 0).succ), ‖x 0 - x 1‖ * gauss !![a, 0; 0, b] ![P, Q] x = anorm … (‖![P, Q] 0 - ![P, Q] 1‖ ^ 2) * (√(π / a) * √(π / b)) ^ 3
  rw [gb_tp, gb, this]; simp [cov]; /-> ⊢ anorm (a⁻¹ + b⁻¹) (‖P - Q‖ ^ 2) * (√(π / a) * √(π / b)) ^ 3 = √(π / a) ^ 3 * √(π / b) ^ 3 * anorm (a⁻¹ + b⁻¹) (‖P - Q‖ ^ 2) -/ ring
theorem r0_gb {a c b p} (h : PD a c b) (hp : 0 < p) (P S T y) : r0 (ga p P) (gb a c b S T) y =
    exp (-(p * (a*b-c*c) / ((a+p)*b-c*c) * ‖P-S‖^2)) * √(π/(a+p))^3 * ga (((a+p)*b-c*c)/(a+p)) (T - (p*c/((a+p)*b-c*c)) • (P-S)) y := by
  have ha := h.1
  --> ha : 0 < a
  have d : 0 < (a+p)*b-c*c := by nlinarith [h.2.1, h.2.2]
  have pe : ∀ P : Space, P = pt (P 0) (P 1) (P 2) := fun P => by ext i; /-> i : Fin 3  ⊢ P.ofLp i = (pt (P.ofLp 0) (P.ofLp 1) (P.ofLp 2)).ofLp i -/ fin_cases i <;> rfl
  have o : ∀ Q, ip (ga p P) (ga a Q) = exp (-(p*a/(a+p) * ‖P-Q‖^2)) * √(π/(a+p))^3 := fun Q => by
    --> Q : Space  ⊢ ip (ga p P) (ga a Q) = rexp (-(p * a / (a + p) * ‖P - Q‖ ^ 2)) * √(π / (a + p)) ^ 3
    rw [pe P, pe Q, ov1_eq hp ha, sq3 (by positivity), ov1]; co3; ring_nf
  simp only [r0, gb_sl ha]; rw [ip_mul', o, ← mul_assoc, mul_right_comm _ (_ ^ 3), ga, ← exp_add, ← exp_add]
  --> ⊢ rexp (-(b - c * c / a) * ‖y - T‖ ^ 2 + -(p * a / (a + p) * ‖P - (S - (c / a) • (y - T))‖ ^ 2)) * √(π / (a + p)) ^ 3 = rexp (-… + -(((a + p) * b - c * c) / (a + p)) * ‖y - …‖ ^ 2) * √(π / (a + p)) ^ 3
  congr 2
  --> ⊢ -(b - c * c / a) * ‖y - T‖ ^ 2 + … = … + …
  obtain ⟨D, rfl⟩ : ∃ D, b = (D + c*c)/(a+p) := ⟨(a+p)*b-c*c, by field_simp; /-> ⊢ b * (a + p) = b * (a + p) - c ^ 2 + c ^ 2 -/ ring⟩
  --> ⊢ -((D + c * c) / (a + p) - c * c / a) * ‖y - T‖ ^ 2 + … = -(p * (a * ((D + c * c) / (a + p)) - c * c) / ((a + p) * ((D + c * c) / (a + p)) - c * c) * ‖P - S‖ ^ 2) + -(((a + p) * ((D + c * c) / (a + p)) - c * c) / (a + p)) * ‖y - (T - (p * c / ((a + p) * ((D + c * c) / (a + p)) - c * c)) • (P - S))‖ ^ 2
  rw [show (a+p) * ((D + c*c)/(a+p)) - c*c = D by field_simp; ring] at d ⊢
  --> d : 0 < D  ⊢ … = -(… / D * ‖P - S‖ ^ 2) + -(D / (a + p)) * ‖y - (T - (p * c / D) • (P - S))‖ ^ 2
  co3; field_simp; ring
end L
end
end

-- Module Orb
def Orb.Facts : Prop :=
  (∀ «i» : ℕ, «i» < Numerics.«nM» → ((0 : ℝ) < (Numerics.«GW» «i» «i»))) ∧
  ((1 : ℕ) < Numerics.«nM») ∧
  True
section
noncomputable section
namespace L
open QM Finset Numerics
theorem xa_p (i) : 0 < xa i := by unfold xa; /-> ⊢ 0 < if 0 < prim i 0 then prim i 0 else 1 -/ split <;> simp [*]
def xP (i : ℕ) := pt (prim i 1) (prim i 2) (prim i 3)
def xx (i : ℕ) := ga (xa i) (xP i)
@[fun_prop] theorem xx_t (i) : Trial (xx i) := ga_t (xa_p i) _
theorem xx_r (i) : Rapid (xx i) := (xx_t i).rapid
theorem xx_d (i) : Decays₂ (xx i) := (xx_r i).decays₂
theorem ovx_eq (i j) : ip (xx i) (xx j) = ovx i j := ov1_eq (xa_p i) (xa_p j) _ _ _ _ _ _
def e0 (p : ℕ) := lc (range nP) (C0 p) xx
def ee (p : ℕ) := lc (range nP) (Ce p) xx
@[fun_prop] theorem ee_r (p) : Rapid (ee p) := lc_r xx_r
theorem lc_lc {E ι κ : Type} (s : Finset ι) (t : Finset κ) (c) (d : ι → κ → ℝ) (f : κ → E → ℝ) : lc s c (fun i => lc t (d i) f) = lc t (fun j => ∑ i ∈ s, c i * d i j) f := by
  ext x; simp only [lc, mul_sum, sum_mul, mul_assoc]; /-> x : E  ⊢ ∑ i ∈ s, ∑ i_1 ∈ t, c i * (d i i_1 * f i_1 x) = ∑ x_1 ∈ t, ∑ x_2 ∈ s, c x_2 * (d x_2 x_1 * f x_1 x) -/ exact sum_comm
theorem ee_e (p) : ee p = lc (range nM) (GU p) e0 := (lc_lc _ _ _ _ _).symm
theorem FF_s (p q) : FF p q = FF q p := add_comm _ _
theorem ee_on (h : Orb.Facts) : ON (range nM) ee := by
  have := orbitals_of_gramSchmidt (M := nM) (n := nM) (b := e0) (U := GU) (fun p _ => lc_t xx_t) S0 (fun i p => if i = p then 1 else 0) GW
    (fun p _ q _ => (ip_ll xx_d xx_d).trans (by simp only [ovx_eq]; rfl)) (fun j hj i hi => by rw [GW]; simp [hj, hi.trans_lt hj]) (fun i p => by rw [GU]; simp) h.1
  --> this : Orbitals nM (combine nM e0 GU)
  exact ⟨ee_r, fun i hi j hj => by rw [ee_e, ee_e]; /-> i : ℕ;  hi : i ∈ range nM;  j : ℕ;  hj : j ∈ range nM  ⊢ ip (lc (range nM) (GU i) e0) (lc (range nM) (GU j) e0) = if i = j then 1 else 0 -/ exact this.overlap i (mem_range.1 hi) j (mem_range.1 hj)⟩
end L
end
end

-- Module Tail
section
noncomputable section
namespace L
open QM Finset
def UU (ψ : Config 4 → ℝ) (y z : Config 2) := ψ ![y 0, z 0, y 1, z 1]
variable {ψ : Config 4 → ℝ}
theorem UU_r (h : Rapid ψ) : R2 (UU ψ) := rc h (fun p : Config 2 × Config 2 => ![p.1 0, p.2 0, p.1 1, p.2 1])
structure St (ψ : Config 4 → ℝ) (ε : ℝ) : Prop where
  r : Rapid ψ
  a : ∀ a b c d, ψ ![b,a,c,d] = -ψ ![a,b,c,d]
  b : ∀ a b c d, ψ ![a,b,d,c] = -ψ ![a,b,c,d]
  f : ∀ a b c d, ψ ![c,d,a,b] = ε * ψ ![a,b,c,d]
  e : ε = 1 ∨ ε = -1
theorem ae_ker {K : Space → Space → ℝ} (hK : PosKernel K) {C b : Config 2 → ℝ} (hC : Rapid C) (e : ∀ y z, K y z = C ![y,z]) (hb : Rapid b) :
    0 ≤ ∫ x : Config 3, C ![x 1, x 2] * (b ![x 0, x 2] * b ![x 0, x 1]) := by
  have h1 := rm hC hb (fun x : Config 3 => ![x 1, x 2]) (fun x => ![x 0, x 2])
  --> h1 : Rapid fun x => C ![x 1, x 2] * b ![x 0, x 2]
  have h2 := h1.mul_slow (sl hb fun x : Config 3 => ![x 0, x 1])
  --> h2 : Rapid fun x => C ![x 1, x 2] * b ![x 0, x 2] * b ![x 0, x 1]
  simp only [mul_assoc] at h2
  --> h2 : Rapid fun x => C ![x 1, x 2] * (b ![x 0, x 2] * b ![x 0, x 1])
  rw [f_out h2.integrable]
  --> ⊢ 0 ≤ ∫ (y : Space) (z : Config 2), C ![Matrix.vecCons y z 1, Matrix.vecCons y z 2] * (b ![Matrix.vecCons y z 0, Matrix.vecCons y z 2] * b ![Matrix.vecCons y z 0, Matrix.vecCons y z 1])
  refine integral_nonneg fun a => ?_
  --> a : Space
  --> ⊢ 0 a ≤ ∫ (z : Config 2), C ![Matrix.vecCons a z 1, Matrix.vecCons a z 2] * (b ![Matrix.vecCons a z 0, Matrix.vecCons a z 2] * b ![Matrix.vecCons a z 0, Matrix.vecCons a z 1])
  rw [(integral_two_particles (rc h2 (fun z : Config 2 => Matrix.vecCons a z)).integrable).1]
  --> ⊢ 0 a ≤ ∫ (y : Space) (z : Space), C ![![a, y, z] 1, ![a, y, z] 2] * (b ![![a, y, z] 0, ![a, y, z] 2] * b ![![a, y, z] 0, ![a, y, z] 1])
  obtain ⟨B, hB⟩ := hC.2 0
  --> B : ℝ;  hB : ∀ (x : Config 2), (1 + ‖x‖) ^ 0 * |C x| ≤ B
  have := hC.1
  --> this : Measurable C
  refine (hK.integral_nonneg (m := volume) (C := B) (by simp only [e]; fun_prop) (fun x y => by simpa [e] using hB _) (rc hb fun y => ![a,y]).integrable).trans_eq ?_
  --> ⊢ ∫ (y : Space), b ![a, y] * ∫ (z : Space), K y z * b ![a, z] = …
  simp only [← integral_const_mul]; sr; simp [e]; /-> ⊢ b ![a, x✝¹] * (C ![x✝¹, x✝] * b ![a, x✝]) = C ![x✝¹, x✝] * (b ![a, x✝] * b ![a, x✝¹]) -/ ring
/-- the data of the tail: `s a = k t a` -/
structure TailD (k : (Space → ℝ) → (Space → ℝ) → ℝ) (v : Space → ℝ) (t s s' : ℕ → Config 2 → ℝ) : Prop where
  fm : IsForm Trial k
  pos : ∀ f, Trial f → 0 ≤ k f f
  v2 : Weight₂ v
  tr : ∀ a, Rapid (t a)
  tt : ∀ a y, Trial fun x => t a ![x,y]
  sr' : ∀ a, Rapid (s' a)
  se : ∀ a, s a = fun y => v (y 0) * t a y + s' a y
  ke : ∀ a y f, Trial f → k (fun x => t a ![x,y]) f = ip (fun x => s a ![x,y]) f
variable {k : (Space → ℝ) → (Space → ℝ) → ℝ} {v : Space → ℝ} {t s s' : ℕ → Config 2 → ℝ} (T : TailD k v t s s')
def CC (k : (Space → ℝ) → (Space → ℝ) → ℝ) (t : ℕ → Config 2 → ℝ) (a b : ℕ) (y : Config 2) := k (fun x => t a ![x,y 0]) (fun x => t b ![x,y 1])
include T
theorem TailD.sd (a) : Decays₂ (s a) := by
  have := T.v2; have := T.tr a; have := T.sr' a
  --> this✝¹ : Weight₂ v;  this✝ : Rapid (t a);  this : Rapid (s' a)
  rw [T.se]; /-> ⊢ Decays₂ fun y => v (y 0) * t a y + s' a y -/ fun_prop
theorem TailD.cr {a} {n} {G : Config (n+1) → ℝ} (i : Fin n) (h : ∀ f : Config 2 → ℝ, Rapid f → Rapid fun x : Config (n+1) => f ![x 0, x i.succ] * G x) :
    Rapid fun z : Config n => ∫ x, s a ![x, z i] * G (Matrix.vecCons x z) := by
  have h1 := h _ (T.tr a); have h2 := h _ (T.sr' a)
  --> h1 : Rapid fun x => t a ![x 0, x i.succ] * G x;  h2 : Rapid fun x => s' a ![x 0, x i.succ] * G x
  convert (ri h1 T.v2.weight (fun z y => Matrix.vecCons y z) (h := by simp [norm_vc])).add (ri h2 (f := fun _ => 1) (by fun_prop) (fun z y => Matrix.vecCons y z) (h := by simp [norm_vc])) using 2 with z
  --> z : Config n
  --> ⊢ … = (∫ (y : Space), v y * (t a ![Matrix.vecCons y z 0, Matrix.vecCons y z i.succ] * G (Matrix.vecCons y z))) + ∫ (y : Space), 1 * (s' a ![Matrix.vecCons y z 0, Matrix.vecCons y z i.succ] * G (Matrix.vecCons y z))
  have a1 := rc h1 (fun y => Matrix.vecCons y z) (h := by simp [norm_vc])
  --> a1 : Rapid fun x => t a ![Matrix.vecCons x z 0, Matrix.vecCons x z i.succ] * G (Matrix.vecCons x z)
  have a2 := rc h2 (fun y => Matrix.vecCons y z) (h := by simp [norm_vc])
  --> a2 : Rapid fun x => s' a ![Matrix.vecCons x z 0, Matrix.vecCons x z i.succ] * G (Matrix.vecCons x z)
  simp only [one_mul]
  --> ⊢ … = … + ∫ (y : Space), … * G (Matrix.vecCons y z)
  rw [← integral_add (T.v2.mul_rapid a1).integrable a2.integrable]; sr; simp [T.se]; /-> x✝ : Space  ⊢ (v x✝ * t a ![x✝, z i] + s' a ![x✝, z i]) * G (Matrix.vecCons x✝ z) = v x✝ * (t a ![x✝, z i] * G (Matrix.vecCons x✝ z)) + s' a ![x✝, z i] * G (Matrix.vecCons x✝ z) -/ ring
theorem TailD.cc (a b) : Rapid (CC k t a b) := by
  unfold CC; simp only [T.ke _ _ _ (T.tt _ _)]
  --> ⊢ Rapid fun y => ip (fun x => s a ![x, y 0]) fun x => t b ![x, y 1]
  exact T.cr (n := 2) (G := fun x => t b ![x 0, x 2]) 0 fun f hf => rm hf (T.tr b) _ _
theorem TailD.cs (a b y z) : CC k t a b ![y,z] = CC k t b a ![z,y] := T.fm.symm _ _ (T.tt _ _) (T.tt _ _)
theorem TailD.c2 (a b y z) (p q : ℝ) : 2 * (CC k t a b ![y,z] * (p*q)) ≤ CC k t a a ![y,y] * (p*p) + CC k t b b ![z,z] * (q*q) := by
  have := T.fm.gram T.pos (n := 2) (u := fun i => if i = 0 then fun x => t a ![x,y] else fun x => t b ![x,z]) (fun i _ => by split <;> exact T.tt _ _) (fun i => if i = 0 then p else -q)
  --> this : 0 ≤ ∑ i ∈ range 2, ∑ j ∈ range 2, (if i = 0 then p else -q) * (fun i j => k (if i = 0 then fun x => t a ![x, y] else fun x => t b ![x, z]) (if j = 0 then fun x => t a ![x, y] else fun x => t b ![x, z])) i j * if j = 0 then p else -q
  have e := T.cs a b y z
  --> e : CC k t a b ![y, z] = CC k t b a ![z, y]
  simp [sum_range_succ, CC] at this e ⊢
  --> this : 0 ≤ (p * k (fun x => t a ![x, y]) fun x => t a ![x, y]) * p + -((p * k (fun x => t a ![x, y]) fun x => t b ![x, z]) * q) + (-((q * k (fun x => t b ![x, z]) fun x => t a ![x, y]) * p) + (q * k (fun x => t b ![x, z]) fun x => t b ![x, z]) * q)
  --> e : (k (fun x => t a ![x, y]) fun x => t b ![x, z]) = k (fun x => t b ![x, z]) fun x => t a ![x, y]
  --> ⊢ 2 * ((k (fun x => t a ![x, y]) fun x => t b ![x, z]) * (p * q)) ≤ (k (fun x => t a ![x, y]) fun x => t a ![x, y]) * (p * p) + (k (fun x => t b ![x, z]) fun x => t b ![x, z]) * (q * q)
  rw [← e] at this; /-> this : 0 ≤ … + (-((q * k (fun x => t a ![x, y]) fun x => t b ![x, z]) * p) + …) -/ linarith
theorem TailD.pk (a) : PosKernel fun y z => CC k t a a ![y,z] := by
  refine ⟨T.cs a a, fun n c y => ?_⟩
  --> n : ℕ;  c : Fin n → ℝ;  y : Fin n → Space  ⊢ 0 ≤ ∑ i, ∑ j, c i * CC k t a a ![y i, y j] * c j
  have := T.fm.gram T.pos (n := n) (u := fun i x => t a ![x, if h : i < n then y ⟨i,h⟩ else 0]) (fun i _ => T.tt _ _) (fun i => if h : i < n then c ⟨i,h⟩ else 0)
  --> this : 0 ≤ ∑ i ∈ range n, ∑ j ∈ range n, (if h : i < n then c ⟨i, h⟩ else 0) * (fun i j => k (fun x => t a ![x, if h : i < n then y ⟨i, h⟩ else 0]) fun x => t a ![x, if h : j < n then y ⟨j, h⟩ else 0]) i j * if h : j < n then c ⟨j, h⟩ else 0
  simpa [sum_range, CC] using this
theorem TailD.dr (a b) : Rapid fun y => CC k t a b ![y,y] := rc (T.cc a b) _
theorem TailD.di (a b) : ∫ y, CC k t a b ![y,y] = ip (s a) (t b) := by
  have := T.sd a; have := T.tr b
  --> this✝ : Decays₂ (s a);  this : Rapid (t b)
  rw [ip, (integral_two_particles (by fun_prop)).2]; sr; /-> x✝ : Space  ⊢ CC k t a b ![x✝, x✝] = ∫ (y : Space), s a ![y, x✝] * t b ![y, x✝] -/ exact T.ke _ _ _ (T.tt _ _)
/-- direct and exchange integrands -/
def Di (C f g : Config 2 → ℝ) (x : Config 3) := C ![x 1, x 1] * (f ![x 0, x 2] * g ![x 0, x 2])
def Xi (C f g : Config 2 → ℝ) (x : Config 3) := C ![x 1, x 2] * (f ![x 0, x 2] * g ![x 0, x 1])
def s3 (G : Config 3 → ℝ) (x : Config 3) := G ![x 0, x 2, x 1]
omit T in @[fun_prop] theorem s3_r {G} (h : Rapid G) : Rapid (s3 G) := rc h _
omit T in theorem s3_i (G) : ∫ x, s3 G x = ∫ x, G x := relab ![0,2,1] _ _ (by simp [s3, eta3])
omit T in @[fun_prop] theorem Di_r {C f g} (hC : Rapid C) (hf : Rapid f) (hg : Rapid g) : Rapid (Di C f g) :=
  rm hC (hf.mul_slow hg.slow) (fun x : Config 3 => ![x 1, x 1]) (fun x => ![x 0, x 2])
omit T in @[fun_prop] theorem Xi_r {C f g} (hC : Rapid C) (hf : Rapid f) (hg : Rapid g) : Rapid (Xi C f g) := by
  unfold Xi
  --> ⊢ Rapid fun x => C ![x 1, x 2] * (f ![x 0, x 2] * g ![x 0, x 1])
  simpa only [mul_assoc] using (rm hC hf (fun x : Config 3 => ![x 1, x 2]) (fun x => ![x 0, x 2])).mul_slow (sl hg fun x : Config 3 => ![x 0, x 1])
omit T in theorem f_mid {G : Config 3 → ℝ} (h : Integrable G) : ∫ x, G x = ∫ z : Config 2, ∫ y, G ![z 0, y, z 1] := by
  rw [integral_insertNth h 1]; sr; congr 1; ext1 i; /-> x✝¹ : Config 2;  x✝ : Space;  i : Fin (2 + 1)  ⊢ Fin.insertNth 1 x✝ x✝¹ i = ![x✝¹ 0, x✝, x✝¹ 1] i -/ fin_cases i <;> rfl
theorem TailD.Di {f g} (a b) (hf : Rapid f) (hg : Rapid g) : ∫ x, Di (CC k t a b) f g x = ip (s a) (t b) * ip f g := by
  rw [f_mid (Di_r (T.cc a b) hf hg).integrable]; /-> ⊢ ∫ (z : Config 2) (y : Space), L.Di (CC k t a b) f g ![z 0, y, z 1] = ip (s a) (t b) * ip f g -/ simp [L.Di, eta2, integral_mul_const, integral_const_mul, T.di, ip]
theorem TailD.main {ε} (S : St ψ ε) (hψ : ∀ z, Trial fun x => ψ (Matrix.vecCons x z)) {β γ : ℕ → Config 2 → ℝ} (hβ : ∀ a, Rapid (β a)) (hγ : ∀ a, Rapid (γ a))
    (hx : ∀ y z, ∫ x, β 0 ![x,z] * β 1 ![x,y] = ∫ x, γ 0 ![x,z] * γ 1 ![x,y]) {hl K : ℝ} (h1 : |ip (β 0) (β 1)| ≤ hl)
    (h2 : ip (γ 0) (γ 0) / 4 + 4 * ip (γ 1) (γ 1) ≤ 2 * hl) (hK : ∀ a < 2, ip (s a) (t a) ≤ K)
    (hi : Integrable fun z : Config 3 => k (fun x => ψ (Matrix.vecCons x z)) (fun x => ψ (Matrix.vecCons x z))) :
    ∑ a ∈ range 2, (4 * ip (Rd (UU ψ) (s a)) (β a) - 2 * ip (s a) (t a) * ip (β a) (β a)) - 8 * K * hl ≤
      ∫ z : Config 3, k (fun x => ψ (Matrix.vecCons x z)) (fun x => ψ (Matrix.vecCons x z)) := by
  have cc := T.cc
  --> cc : ∀ (a b : ℕ), Rapid (CC k t a b)
  obtain ⟨m, hm⟩ : ∃ m : ℕ → Config 3 → ℝ, m = fun a z => (∫ x, s a ![x, z 1] * ψ (Matrix.vecCons x z)) * β a ![z 0, z 2] := ⟨_, rfl⟩
  have mr : ∀ a, Rapid (m a) := fun a => by
    --> a : ℕ  ⊢ Rapid (m a)
    subst hm; /-> ⊢ Rapid ((fun a z => (∫ (x : Space), s a ![x, z 1] * ψ (Matrix.vecCons x z)) * β a ![z 0, z 2]) a) -/ exact (T.cr (n := 3) 1 fun f hf => S.r.slow_mul (sl hf _)).mul_slow (sl (hβ a) _)
  have mi : ∀ a, ∫ z, m a z = ip (Rd (UU ψ) (s a)) (β a) := fun a => by
    --> a : ℕ  ⊢ ∫ (z : Config 3), m a z = ip (Rd (UU ψ) (s a)) (β a)
    rw [f_mid (mr a).integrable, ip]; sr; rename_i z
    --> z : Config 2  ⊢ ∫ (y : Space), m a ![z 0, y, z 1] = Rd (UU ψ) (s a) z * β a z
    have := (UU_r S.r).sl z; have := T.sd a
    --> this✝ : Rapid fun y => UU ψ y z;  this : Decays₂ (s a)
    rw [Rd, ip, (integral_two_particles (by fun_prop)).2]; /-> ⊢ ∫ (y : Space), m a ![z 0, y, z 1] = (∫ (z_1 : Space) (y : Space), s a ![y, z_1] * UU ψ ![y, z_1] z) * β a z -/ simp [hm, UU, eta2, integral_mul_const]
  obtain ⟨G, hG⟩ : ∃ G : Config 3 → ℝ, G = fun z => ∑ a ∈ range 2, (2 * m a z + ∑ b ∈ range 2, (Xi (CC k t a b) (β a) (β b) z - L.Di (CC k t a b) (β a) (β b) z)) := ⟨_, rfl⟩
  have Gr : Rapid G := by subst hG; /-> ⊢ Rapid fun z => ∑ a ∈ range 2, (2 * m a z + ∑ b ∈ range 2, (Xi (CC k t a b) (β a) (β b) z - L.Di (CC k t a b) (β a) (β b) z)) -/ fun_prop
  have le := integral_mono (Gr.add (s3_r Gr)).integrable hi fun z => by
    --> z : Config 3  ⊢ G z + s3 G z ≤ k (fun x => ψ (Matrix.vecCons x z)) fun x => ψ (Matrix.vecCons x z)
    have := T.fm.projection T.pos (n := 4) (u := fun i x => t (i%2) ![x, if i < 2 then z 1 else z 2]) (fun i _ => T.tt _ _) (hψ z) (fun i => if i < 2 then β (i%2) ![z 0, z 2] else -β (i%2) ![z 0, z 1])
    have e : ∀ x, ψ ![x, z 0, z 2, z 1] = -ψ (Matrix.vecCons x z) := fun x => by rw [S.b, eta3]
    simp only [T.ke _ _ _ (hψ z)] at this
    simp [quad, sum_range_succ, ip] at this
    simp [hG, hm, s3, sum_range_succ, Xi, L.Di, CC, e, integral_neg]
    linarith
  --> le : ∫ (x : Config 3), G x + s3 G x ≤ ∫ (x : Config 3), k (fun x_1 => ψ (Matrix.vecCons x_1 x)) fun x_1 => ψ (Matrix.vecCons x_1 x)
  rw [integral_add Gr.integrable (s3_r Gr).integrable, s3_i, hG] at le
  --> le : (∫ (a : Config 3), (fun z => ∑ a ∈ range 2, (2 * m a z + ∑ b ∈ range 2, (Xi (CC k t a b) (β a) (β b) z - L.Di (CC k t a b) (β a) (β b) z))) a) + ∫ (x : Config 3), (fun z => ∑ a ∈ range 2, (2 * m a z + ∑ b ∈ range 2, (Xi (CC k t a b) (β a) (β b) z - L.Di (CC k t a b) (β a) (β b) z))) x ≤ …
  isplit at le
  --> le : ∑ x ∈ range 2, ((2 * ∫ (a : Config 3), m x a) + ∑ x_1 ∈ range 2, ((∫ (a : Config 3), Xi (CC k t x x_1) (β x) (β x_1) a) - ∫ (a : Config 3), L.Di (CC k t x x_1) (β x) (β x_1) a)) + ∑ x ∈ range 2, ((2 * ∫ (a : Config 3), m x a) + ∑ x_1 ∈ range 2, ((∫ (a : Config 3), Xi (CC k t x x_1) (β x) (β x_1) a) - ∫ (a : Config 3), L.Di (CC k t x x_1) (β x) (β x_1) a)) ≤ …
  simp only [mi, T.Di _ _ (hβ _) (hβ _), sum_range_succ, sum_range_zero] at le ⊢
  --> ⊢ 0 + (4 * ip (Rd (UU ψ) (s 0)) (β 0) - 2 * ip (s 0) (t 0) * ip (β 0) (β 0)) + (4 * ip (Rd (UU ψ) (s 1)) (β 1) - 2 * ip (s 1) (t 1) * ip (β 1) (β 1)) - 8 * K * hl ≤ …
  have x0 : ∀ a, 0 ≤ ∫ x, Xi (CC k t a a) (β a) (β a) x := fun a => ae_ker (T.pk a) (cc a a) (fun _ _ => rfl) (hβ a)
  have x1 : ∫ x, Xi (CC k t 1 0) (β 1) (β 0) x = ∫ x, Xi (CC k t 0 1) (β 0) (β 1) x := by
    rw [← s3_i]; sr; /-> x✝ : Config 3  ⊢ s3 (Xi (CC k t 1 0) (β 1) (β 0)) x✝ = Xi (CC k t 0 1) (β 0) (β 1) x✝ -/ simp [s3, Xi, T.cs 1 0, mul_comm]
  have x2 : ∫ x, Xi (CC k t 0 1) (β 0) (β 1) x = ∫ x, Xi (CC k t 0 1) (γ 0) (γ 1) x := by
    rw [f_in (Xi_r (cc 0 1) (hβ 0) (hβ 1)).integrable, f_in (Xi_r (cc 0 1) (hγ 0) (hγ 1)).integrable]; /-> ⊢ ∫ (z : Config 2) (y : Space), Xi (CC k t 0 1) (β 0) (β 1) (Matrix.vecCons y z) = ∫ (z : Config 2) (y : Space), Xi (CC k t 0 1) (γ 0) (γ 1) (Matrix.vecCons y z) -/ simp [Xi, integral_const_mul, hx]
  have x3 : 0 ≤ ∫ x, (2 * Xi (CC k t 0 1) (γ 0) (γ 1) x + L.Di (CC k t 0 0) (γ 0) (γ 0) x / 4 + 4 * s3 (L.Di (CC k t 1 1) (γ 1) (γ 1)) x) := integral_nonneg fun x => by
    --> x : Config 3
    --> ⊢ 0 x ≤ 2 * Xi (CC k t 0 1) (γ 0) (γ 1) x + L.Di (CC k t 0 0) (γ 0) (γ 0) x / 4 + 4 * s3 (L.Di (CC k t 1 1) (γ 1) (γ 1)) x
    have := T.c2 0 1 (x 1) (x 2) (γ 0 ![x 0, x 2] / 2) (-2 * γ 1 ![x 0, x 1])
    --> this : 2 * (CC k t 0 1 ![x 1, x 2] * (γ 0 ![x 0, x 2] / 2 * (-2 * γ 1 ![x 0, x 1]))) ≤ CC k t 0 0 ![x 1, x 1] * (γ 0 ![x 0, x 2] / 2 * (γ 0 ![x 0, x 2] / 2)) + CC k t 1 1 ![x 2, x 2] * (-2 * γ 1 ![x 0, x 1] * (-2 * γ 1 ![x 0, x 1]))
    simp [Xi, L.Di, s3]; /-> ⊢ 0 ≤ 2 * (CC k t 0 1 ![x 1, x 2] * (γ 0 ![x 0, x 2] * γ 1 ![x 0, x 1])) + CC k t 0 0 ![x 1, x 1] * (γ 0 ![x 0, x 2] * γ 0 ![x 0, x 2]) / 4 + 4 * (CC k t 1 1 ![x 2, x 2] * (γ 1 ![x 0, x 1] * γ 1 ![x 0, x 1])) -/ linarith
  isplit at x3
  --> x3 : 0 ≤ (2 * ∫ (a : Config 3), Xi (CC k t 0 1) (γ 0) (γ 1) a) + (∫ (a : Config 3), L.Di (CC k t 0 0) (γ 0) (γ 0) a) / 4 + 4 * ∫ (a : Config 3), s3 (L.Di (CC k t 1 1) (γ 1) (γ 1)) a
  rw [s3_i, T.Di _ _ (hγ _) (hγ _), T.Di _ _ (hγ _) (hγ _)] at x3
  --> x3 : 0 ≤ … + ip (s 0) (t 0) * ip (γ 0) (γ 0) / 4 + 4 * (ip (s 1) (t 1) * ip (γ 1) (γ 1))
  have d1 : ip (s 1) (t 0) = ip (s 0) (t 1) := by simp only [← T.di, T.cs 1 0]
  have d2 : ∀ q : ℝ, 2 * (ip (s 0) (t 1) * (1*q)) ≤ ip (s 0) (t 0) * (1*1) + ip (s 1) (t 1) * (q*q) := fun q => by
    --> q : ℝ  ⊢ 2 * (ip (s 0) (t 1) * (1 * q)) ≤ ip (s 0) (t 0) * (1 * 1) + ip (s 1) (t 1) * (q * q)
    have := integral_mono (((T.dr 0 1).integrable.mul_const _).const_mul 2) (((T.dr 0 0).integrable.mul_const _).add ((T.dr 1 1).integrable.mul_const _)) fun y => T.c2 0 1 y y 1 q
    --> this : ∫ (x : Space), 2 * (CC k t 0 1 ![x, x] * (1 * q)) ≤ ∫ (x : Space), ((fun x => CC k t 0 0 ![x, x] * (1 * 1)) + fun x => CC k t 1 1 ![x, x] * (q * q)) x
    rw [integral_add' ((T.dr 0 0).integrable.mul_const _) ((T.dr 1 1).integrable.mul_const _)] at this
    --> this : … ≤ (∫ (a : Space), CC k t 0 0 ![a, a] * (1 * 1)) + ∫ (a : Space), CC k t 1 1 ![a, a] * (q * q)
    simpa only [integral_const_mul, integral_mul_const, T.di] using this
  have k0 := hK 0 (by simp); have k1 := hK 1 (by simp)
  --> k0 : ip (s 0) (t 0) ≤ K;  k1 : ip (s 1) (t 1) ≤ K
  have d3 : |ip (s 0) (t 1)| ≤ K := abs_le.2 ⟨by linarith [d2 (-1)], by linarith [d2 1]⟩
  have K0 := (abs_nonneg _).trans d3
  --> K0 : 0 ≤ K
  have d4 := (le_abs_self _).trans ((abs_mul _ _).trans_le (mul_le_mul d3 h1 (abs_nonneg _) K0))
  --> d4 : ip (s 0) (t 1) * ip (β 0) (β 1) ≤ K * hl
  rw [d1, ip_comm (β 1) (β 0)] at le
  linarith [x0 0, x0 1, mul_le_mul_of_nonneg_right k0 (ip_nn (γ 0)), mul_le_mul_of_nonneg_right k1 (ip_nn (γ 1)), mul_le_mul_of_nonneg_left h2 K0]
end L
end
end

-- Module Red
section
noncomputable section
namespace L
open QM Finset
variable {n M : ℕ} {ψ : Config 4 → ℝ} {ε : ℝ} {e : ℕ → Space → ℝ} {ι : Type} [DecidableEq ι]
def R0 (Φ : Config (n+1) → ℝ) (f : Space → ℝ) (z : Config n) := ip f fun x => Φ (Matrix.vecCons x z)
@[fun_prop] theorem R0_r {Φ : Config (n+1) → ℝ} {f} (h : Rapid Φ) (hf : Rapid f) : Rapid (R0 Φ f) := ri h hf.weight (fun z y => Matrix.vecCons y z) (h := by simp [norm_vc])
theorem sl0 {Φ : Config (n+1) → ℝ} (h : Rapid Φ) (z) : Rapid fun x => Φ (Matrix.vecCons x z) := rc h _ (h := by simp [norm_vc])
def cp (f : Space → ℝ) (w : Config n → ℝ) (x : Config (n+1)) := f (x 0) * w fun i => x i.succ
@[fun_prop] theorem cp_r {w : Config n → ℝ} {f} (hf : Rapid f) (h : Rapid w) : Rapid (cp f w) := rm hf h _ _ (h := fun x => (norm_c x).le)
theorem ip_cp {Φ : Config (n+1) → ℝ} {f w} (hf : Rapid f) (hw : Rapid w) (h : Rapid Φ) : ip (cp f w) Φ = ip w (R0 Φ f) := by
  have := cp_r hf hw
  --> this : Rapid (cp f w)
  rw [ip, f_in (by fun_prop)]; simp only [ip, R0, ← integral_const_mul]; sr; simp [cp]; /-> x✝¹ : Config n;  x✝ : Space  ⊢ (f x✝ * w fun i => x✝¹ i) * Φ (Matrix.vecCons x✝ x✝¹) = w x✝¹ * (f x✝ * Φ (Matrix.vecCons x✝ x✝¹)) -/ ring
theorem R0_cp (w : Config n → ℝ) (f g) : R0 (cp f w) g = fun z => ip g f * w z := by
  ext z; /-> z : Config n  ⊢ R0 (cp f w) g z = ip g f * w z -/ simp [R0, cp, ip, ← mul_assoc, integral_mul_const]
def cw (e : ℕ → Space → ℝ) (w : ι → Config n → ℝ) (I : ℕ × ι) := cp (e I.1) (w I.2)
theorem ON.cw {s : Finset ι} {w : ι → Config n → ℝ} (h : ON (range M) e) (k : ON s w) : ON (range M ×ˢ s) (cw e w) := ⟨fun i => cp_r (h.r _) (k.r _), fun i hi j hj => by
  --> ⊢ ip (L.cw e w i) (L.cw e w j) = if i = j then 1 else 0
  rw [mem_product] at hi hj
  --> hi : i.1 ∈ range M ∧ i.2 ∈ s;  hj : j.1 ∈ range M ∧ j.2 ∈ s
  rw [L.cw, L.cw, ip_cp (h.r _) (k.r _) (cp_r (h.r _) (k.r _)), R0_cp, ip_mul', h.o _ hi.1 _ hj.1, k.o _ hi.2 _ hj.2]; grind⟩
def ps (ψ : Config 4 → ℝ) (x : Config 4) := ψ ![x 0, x 2, x 1, x 3]
@[fun_prop] theorem ps_r (h : Rapid ψ) : Rapid (ps ψ) := rc h _
@[simp] theorem ps_ps : ps (ps ψ) = ψ := by ext x; /-> x : Config 4  ⊢ ps (ps ψ) x = ψ x -/ simp [ps, eta4]
def Y (ψ : Config 4 → ℝ) (f : Config 2 → ℝ) := Rd (UU ψ) f
theorem Y_r {f} (h : Rapid ψ) (hf : Decays₂ f) : Rapid (Y ψ f) := (UU_r h).rd hf.weight
def VV (ψ : Config 4 → ℝ) (f : Space → ℝ) (y : Space) (z : Config 2) := R0 ψ f ![z 0, y, z 1]
theorem mid_r {V : Config 3 → ℝ} (h : Rapid V) : R2 fun (y : Space) z => V ![z 0, y, z 1] := rc h fun p : Space × Config 2 => ![p.2 0, p.1, p.2 1]
theorem mid_n {V : Config 3 → ℝ} (h : Rapid V) : ∫ z : Config 2, ip (fun y => V ![z 0, y, z 1]) (fun y => V ![z 0, y, z 1]) = ip V V := (f_mid (h.mul_slow h.slow).integrable).symm
theorem Y_tp {f g} (h : Rapid ψ) (hf : Rapid f) (hg : Rapid g) : Y ψ (tp f g) = Rd (VV ψ f) g := by
  ext z; /-> z : Config 2  ⊢ Y ψ (tp f g) z = Rd (VV ψ f) g z -/ exact ip_r0 hf hg ((UU_r h).sl z)
theorem Y_ps {f g} (h : Rapid ψ) (hf : Rapid f) (hg : Rapid g) : Y (ps ψ) (tp f g) = R0 (R0 ψ f) g := by
  rw [Y_tp (ps_r h) hf hg]; ext z; /-> z : Config 2  ⊢ Rd (VV (ps ψ) f) g z = R0 (R0 ψ f) g z -/ simp [Rd, VV, R0, ps, eta2]
theorem UU_n (h : Rapid ψ) : ∫ z, ip (UU ψ · z) (UU ψ · z) = ip ψ ψ := (f_22 (h.mul_slow h.slow).integrable).symm
theorem St.ysw (S : St ψ ε) (f) : Y ψ (sw f) = fun z => ε * sw (Y ψ f) z := by
  ext z; simp only [Y, Rd, ip]; rw [← int_sw]; simp only [sw, Rd, ip, ← integral_const_mul]; sr
  --> z x✝ : Config 2
  --> ⊢ f ![![x✝ 1, x✝ 0] 1, ![x✝ 1, x✝ 0] 0] * UU ψ ![x✝ 1, x✝ 0] z = ε * (f x✝ * UU ψ x✝ ![z 1, z 0])
  simp [UU, eta2]; rw [S.f]; /-> ⊢ f x✝ * (ε * ψ ![x✝ 0, z 1, x✝ 1, z 0]) = ε * (f x✝ * ψ ![x✝ 0, z 1, x✝ 1, z 0]) -/ ring
theorem St.gsw (S : St ψ ε) (f g) : ip (Y ψ (sw f)) (Y ψ (sw g)) = ip (Y ψ f) (Y ψ g) := by
  rw [S.ysw, S.ysw, ip_mul, ip_mul', ip_sw]; /-> ⊢ ε * (ε * ip (Y ψ f) (Y ψ g)) = ip (Y ψ f) (Y ψ g) -/ rcases S.e with h | h <;> simp [h]
theorem St.ya (S : St ψ ε) (f z) : Y (ps ψ) (sw f) z = -Y (ps ψ) f z := by
  simp only [Y, Rd, ip]; rw [← int_sw, ← integral_neg]; sr
  --> ⊢ sw (fun x => sw f x * UU (ps ψ) x z) x✝ = -(f x✝ * UU (ps ψ) x✝ z)
  simp only [UU, sw, ps, Matrix.cons_val]; rw [S.a]; /-> ⊢ f ![x✝ 0, x✝ 1] * -ψ ![x✝ 0, x✝ 1, z 0, z 1] = -(f x✝ * ψ ![x✝ 0, x✝ 1, z 0, z 1]) -/ simp [eta2]
abbrev T4 := ℕ → ℕ → ℕ → ℕ → ℝ
def GA (e : ℕ → Space → ℝ) (ψ : Config 4 → ℝ) : T4 := fun p q r s => ip (Y ψ (tp (e p) (e q))) (Y ψ (tp (e r) (e s)))
def g1 (e : ℕ → Space → ℝ) (ψ : Config 4 → ℝ) (p q : ℕ) := ip (R0 ψ (e p)) (R0 ψ (e q))
def S4 (M : ℕ) (f : T4) := ∑ p ∈ range M, ∑ q ∈ range M, ∑ r ∈ range M, ∑ s ∈ range M, f p q r s
def dot (M : ℕ) (f g : T4) := S4 M fun p q r s => f p q r s * g p q r s
def d2 (M : ℕ) (f g : ℕ → ℕ → ℝ) := ∑ p ∈ range M, ∑ q ∈ range M, f p q * g p q
def hh (M : ℕ) (e : ℕ → Space → ℝ) (c : ℝ) (F : ℕ → ℕ → ℝ) (A B : T4) (ψ : Config 4 → ℝ) := c * ip ψ ψ + d2 M F (g1 e ψ) + dot M A (GA e ψ) + dot M B (GA e (ps ψ))
theorem S12 (f : T4) : S4 M f = S4 M fun p q r s => f q p r s := sum_comm
theorem S23 (f : T4) : S4 M f = S4 M fun p q r s => f p r q s := sum_congr rfl fun _ _ => sum_comm
theorem S34 (f : T4) : S4 M f = S4 M fun p q r s => f p q s r := sum_congr rfl fun _ _ => sum_congr rfl fun _ _ => sum_comm
theorem SP (f : T4) : S4 M f = ∑ I ∈ PP M, ∑ J ∈ PP M, f I.1 I.2 J.1 J.2 := by simp only [S4, PP, sum_product]
theorem ST (f : T4) : S4 M f = S4 M fun p q r s => f r s p q := by rw [SP, SP, sum_comm]
theorem Sc {f g : T4} (h : ∀ p < M, ∀ q < M, ∀ r < M, ∀ s < M, f p q r s = g p q r s) : S4 M f = S4 M g := by
  unfold S4; sr; apply h <;> rwa [← mem_range]
theorem dadd (f g h : T4) : dot M (fun p q r s => f p q r s + g p q r s) h = dot M f h + dot M g h := by simp only [dot, S4, add_mul, sum_add_distrib]
theorem dsub (f g h : T4) : dot M (fun p q r s => f p q r s - g p q r s) h = dot M f h - dot M g h := by simp only [dot, S4, sub_mul, sum_sub_distrib]
theorem dmul (c : ℝ) (f h : T4) : dot M (fun p q r s => c * f p q r s) h = c * dot M f h := by simp only [dot, S4, mul_assoc, mul_sum]
theorem ddiv (c : ℝ) (f h : T4) : dot M (fun p q r s => f p q r s / c) h = dot M f h / c := by simp only [div_eq_inv_mul, dmul]
theorem dneg (f h : T4) : dot M f (fun p q r s => -h p q r s) = -dot M f h := by simp [dot, S4]
theorem dcon {f g h : T4} (k : ∀ p < M, ∀ q < M, ∀ r < M, ∀ s < M, f p q r s = g p q r s) : dot M f h = dot M g h := Sc fun p a q b r c s d => by rw [k p a q b r c s d]
theorem ddiag (f : ℕ → ℕ → ℝ) (h : T4) : dot M (fun p q r s => if p = r ∧ q = s then f p q else 0) h = ∑ p ∈ range M, ∑ q ∈ range M, f p q * h p q p q := by
  unfold dot S4
  --> ⊢ ∑ p ∈ range M, ∑ q ∈ range M, ∑ r ∈ range M, ∑ s ∈ range M, (fun p q r s => … p q r s * h p q r s) p q r s = …
  refine sum_congr rfl fun p hp => sum_congr rfl fun q hq => ?_
  --> p : ℕ;  hp : p ∈ range M;  q : ℕ;  hq : q ∈ range M  ⊢ … = f p q * h p q p q
  simp_all [ite_and]
theorem dT (f : T4) {h : T4} (k : ∀ p q r s, h p q r s = h r s p q) : dot M (fun p q r s => f r s p q) h = dot M f h := by rw [dot, ST]; /-> ⊢ (S4 M fun p q r s => f p q r s * h r s p q) = dot M f h -/ exact Sc (by intros; /-> a✝³ : p✝ < M;  a✝² : q✝ < M;  a✝¹ : r✝ < M;  a✝ : s✝ < M  ⊢ f p✝ q✝ r✝ s✝ * h r✝ s✝ p✝ q✝ = f p✝ q✝ r✝ s✝ * h p✝ q✝ r✝ s✝ -/ rw [k])
theorem d12 (f : T4) {h : T4} (k : ∀ p q r s, h p q r s = -h q p r s) : dot M (fun p q r s => f q p r s) h = -dot M f h := by rw [← dneg, dot, S12]; /-> ⊢ (S4 M fun p q r s => f p q r s * h q p r s) = dot M f fun p q r s => -h p q r s -/ exact Sc (by intros; /-> a✝³ : p✝ < M;  a✝² : q✝ < M;  a✝¹ : r✝ < M;  a✝ : s✝ < M  ⊢ f p✝ q✝ r✝ s✝ * h q✝ p✝ r✝ s✝ = f p✝ q✝ r✝ s✝ * (fun p q r s => -h p q r s) p✝ q✝ r✝ s✝ -/ rw [k])
theorem d34 (f : T4) {h : T4} (k : ∀ p q r s, h p q r s = -h p q s r) : dot M (fun p q r s => f p q s r) h = -dot M f h := by rw [← dneg, dot, S34]; /-> ⊢ (S4 M fun p q r s => f p q r s * h p q s r) = dot M f fun p q r s => -h p q r s -/ exact Sc (by intros; /-> a✝³ : p✝ < M;  a✝² : q✝ < M;  a✝¹ : r✝ < M;  a✝ : s✝ < M  ⊢ f p✝ q✝ r✝ s✝ * h p✝ q✝ s✝ r✝ = f p✝ q✝ r✝ s✝ * (fun p q r s => -h p q r s) p✝ q✝ r✝ s✝ -/ rw [k])
theorem dS (f : T4) {h : T4} (k : ∀ p q r s, h p q r s = h q p s r) : dot M (fun p q r s => f q p s r) h = dot M f h := by rw [dot, S12, S34]; /-> ⊢ (S4 M fun p q r s => f p q r s * h q p s r) = dot M f h -/ exact Sc (by intros; /-> a✝³ : p✝ < M;  a✝² : q✝ < M;  a✝¹ : r✝ < M;  a✝ : s✝ < M  ⊢ f p✝ q✝ r✝ s✝ * h q✝ p✝ s✝ r✝ = f p✝ q✝ r✝ s✝ * h p✝ q✝ r✝ s✝ -/ rw [k])
theorem GA_T (p q r s) : GA e ψ p q r s = GA e ψ r s p q := ip_comm _ _
theorem St.GA_S (S : St ψ ε) (p q r s) : GA e ψ p q r s = GA e ψ q p s r := by unfold GA; /-> ⊢ ip (Y ψ (tp (e p) (e q))) (Y ψ (tp (e r) (e s))) = ip (Y ψ (tp (e q) (e p))) (Y ψ (tp (e s) (e r))) -/ rw [← S.gsw, sw_tp, sw_tp]
theorem St.orth (S : St ψ ε) {f} (hf : Rapid f) (z) : ip f (fun x => Y ψ (tp f f) ![x,z]) = 0 := by
  have r := rc (R0_r S.r hf) fun y : Config 2 => ![y 0, y 1, z]
  --> r : Rapid fun x => R0 ψ f ![x 0, x 1, z]
  have h := integral_two_particles ((tp_r hf hf).mul_slow r.slow).integrable
  --> h : ∫ (x : Config 2), tp f f x * R0 ψ f ![x 0, x 1, z] = ∫ (y : Space) (z_1 : Space), tp f f ![y, z_1] * R0 ψ f ![![y, z_1] 0, ![y, z_1] 1, z] ∧ ∫ (x : Config 2), tp f f x * R0 ψ f ![x 0, x 1, z] = ∫ (z_1 : Space) (y : Space), tp f f ![y, z_1] * R0 ψ f ![![y, z_1] 0, ![y, z_1] 1, z]
  have z0 : ∀ y, R0 (R0 ψ f) f ![y,z] = 0 := fun y => by
    --> y : Space  ⊢ R0 (R0 ψ f) f ![y, z] = 0
    have := S.ya (tp f f) ![y,z]; rw [sw_tp, Y_ps S.r hf hf] at this; /-> this : R0 (R0 ψ f) f ![y, z] = -R0 (R0 ψ f) f ![y, z] -/ linarith
  have := ip_r0 hf hf r
  --> this : (ip (tp f f) fun x => R0 ψ f ![x 0, x 1, z]) = ip f (r0 f fun x => R0 ψ f ![x 0, x 1, z])
  rw [show r0 f (fun y => R0 ψ f ![y 0, y 1, z]) = fun _ => 0 from funext z0, ip, h.1] at this
  --> this : ∫ (y : Space) (z_1 : Space), tp f f ![y, z_1] * R0 ψ f ![![y, z_1] 0, ![y, z_1] 1, z] = ip f fun x => 0
  rw [Y_tp S.r hf hf]
  --> ⊢ (ip f fun x => Rd (VV ψ f) f ![x, z]) = 0
  simpa [ip, tp, Rd, VV, mul_assoc, integral_const_mul] using this
theorem St.hole (S : St ψ ε) {f g} (hf : Rapid f) (hg : Rapid g) (f1 : ip f f = 1) (g1 : ip g g = 1) : ∃ (γ : Config 2 → ℝ) (w : Space → ℝ), Rapid γ ∧
    (∀ x z, γ ![x,z] = Y ψ (tp f f) ![x,z] - w z * g x) ∧ ip γ γ ≤ ip (R0 ψ f) (R0 ψ f) - ip (Y (ps ψ) (tp f g)) (Y (ps ψ) (tp f g)) := by
  have V := R0_r S.r hf
  --> V : Rapid (R0 ψ f)
  have W := R0_r V hg
  --> W : Rapid (R0 (R0 ψ f) g)
  have C := cp_r hg W
  --> C : Rapid (cp g (R0 (R0 ψ f) g))
  have D := V.sub C
  --> D : Rapid fun x => R0 ψ f x - cp g (R0 (R0 ψ f) g) x
  refine ⟨_, r0 f (R0 (R0 ψ f) g), (mid_r D).rd hf.weight, fun x z => ?_, ?_⟩
  --> x z : Space
  --> ⊢ Rd (fun y z => R0 ψ f ![z 0, y, z 1] - cp g (R0 (R0 ψ f) g) ![z 0, y, z 1]) f ![x, z] = Y ψ (tp f f) ![x, z] - r0 f (R0 (R0 ψ f) g) z * g x
  · rw [Y_tp S.r hf hf]
    --> ⊢ … = Rd (VV ψ f) f ![x, z] - r0 f (R0 (R0 ψ f) g) z * g x
    refine (ip_sub' ((mid_r V).sl _).decays₂ ((mid_r C).sl _).decays₂ hf.decays₂).trans ?_
    --> ⊢ ((ip f fun y => R0 ψ f ![![x, z] 0, y, ![x, z] 1]) - ip f fun y => cp g (R0 (R0 ψ f) g) ![![x, z] 0, y, ![x, z] 1]) = …
    congr 1
    --> ⊢ (ip f fun y => cp g (R0 (R0 ψ f) g) ![![x, z] 0, y, ![x, z] 1]) = r0 f (R0 (R0 ψ f) g) z * g x
    rw [mul_comm, r0, ← ip_mul']; /-> ⊢ … = ip f fun x_1 => g x * R0 (R0 ψ f) g ![x_1, z] -/ rfl
  --> ⊢ ip (Rd (fun y z => R0 ψ f ![z 0, y, z 1] - cp g (R0 (R0 ψ f) g) ![z 0, y, z 1]) f) (Rd (fun y z => R0 ψ f ![z 0, y, z 1] - cp g (R0 (R0 ψ f) g) ![z 0, y, z 1]) f) ≤ …
  · have := (mid_r D).bes (s := {0}) (e := fun _ : ℕ => f) ⟨fun _ => hf, by simpa⟩
    --> this : ∑ i ∈ {0}, ip (Rd (fun y z => R0 ψ f ![z 0, y, z 1] - cp g (R0 (R0 ψ f) g) ![z 0, y, z 1]) f) (Rd (fun y z => R0 ψ f ![z 0, y, z 1] - cp g (R0 (R0 ψ f) g) ![z 0, y, z 1]) f) ≤ ∫ (z : Config 2), ip (fun x => R0 ψ f ![z 0, x, z 1] - cp g (R0 (R0 ψ f) g) ![z 0, x, z 1]) fun x => R0 ψ f ![z 0, x, z 1] - cp g (R0 (R0 ψ f) g) ![z 0, x, z 1]
    rw [sum_singleton] at this
    --> this : ip (Rd (fun y z => R0 ψ f ![z 0, y, z 1] - cp g (R0 (R0 ψ f) g) ![z 0, y, z 1]) f) (Rd (fun y z => R0 ψ f ![z 0, y, z 1] - cp g (R0 (R0 ψ f) g) ![z 0, y, z 1]) f) ≤ ∫ (z : Config 2), ip (fun x => R0 ψ f ![z 0, x, z 1] - cp g (R0 (R0 ψ f) g) ![z 0, x, z 1]) fun x => R0 ψ f ![z 0, x, z 1] - cp g (R0 (R0 ψ f) g) ![z 0, x, z 1]
    refine this.trans ((mid_n D).trans_le ?_)
    --> ⊢ (ip (fun x => R0 ψ f x - cp g (R0 (R0 ψ f) g) x) fun x => R0 ψ f x - cp g (R0 (R0 ψ f) g) x) ≤ …
    rw [Y_ps S.r hf hg]; ips
    --> ⊢ ip (R0 ψ f) (R0 ψ f) - ip (cp g (R0 (R0 ψ f) g)) (R0 ψ f) - (ip (R0 ψ f) (cp g (R0 (R0 ψ f) g)) - ip (cp g (R0 (R0 ψ f) g)) (cp g (R0 (R0 ψ f) g))) ≤ ip (R0 ψ f) (R0 ψ f) - ip (R0 (R0 ψ f) g) (R0 (R0 ψ f) g)
    rw [ip_comm _ (cp _ _), ip_cp hg W V, ip_cp hg W C, R0_cp, ip_mul', g1]; /-> ⊢ … - (ip (R0 (R0 ψ f) g) (R0 (R0 ψ f) g) - 1 * ip (R0 (R0 ψ f) g) (R0 (R0 ψ f) g)) ≤ ip (R0 ψ f) (R0 ψ f) - ip (R0 (R0 ψ f) g) (R0 (R0 ψ f) g) -/ linarith
def hol (e : ℕ → Space → ℝ) (ψ : Config 4 → ℝ) := (g1 e ψ 0 0 - GA e (ps ψ) 0 1 0 1) / 8 + 2 * (g1 e ψ 1 1 - GA e (ps ψ) 1 0 1 0)
theorem St.holes (S : St ψ ε) (he : ON (range M) e) (h2 : 1 < M) : ∃ γ : ℕ → Config 2 → ℝ, (∀ a, Rapid (γ a)) ∧
    (∀ y z, ∫ x, Y ψ (tp (e 0) (e 0)) ![x,z] * Y ψ (tp (e 1) (e 1)) ![x,y] = ∫ x, γ 0 ![x,z] * γ 1 ![x,y]) ∧ |GA e ψ 0 0 1 1| ≤ hol e ψ ∧
    ip (γ 0) (γ 0) / 4 + 4 * ip (γ 1) (γ 1) ≤ 2 * hol e ψ := by
  have m0 : 0 ∈ range M := by simp; /-> ⊢ 0 < M -/ omega
  have m1 : 1 ∈ range M := by simpa
  obtain ⟨a, w, ra, ea, la⟩ := S.hole (he.r 0) (he.r 1) (he.o _ m0 _ m0) (he.o _ m1 _ m1)
  --> a : Config 2 → ℝ;  w : Space → ℝ;  ra : Rapid a
  --> ea : ∀ (x z : Space), a ![x, z] = Y ψ (tp (e 0) (e 0)) ![x, z] - w z * e 1 x
  --> la : ip a a ≤ ip (R0 ψ (e 0)) (R0 ψ (e 0)) - ip (Y (ps ψ) (tp (e 0) (e 1))) (Y (ps ψ) (tp (e 0) (e 1)))
  obtain ⟨b, w', rb, eb, lb⟩ := S.hole (he.r 1) (he.r 0) (he.o _ m1 _ m1) (he.o _ m0 _ m0)
  --> b : Config 2 → ℝ;  w' : Space → ℝ;  rb : Rapid b
  --> eb : ∀ (x z : Space), b ![x, z] = Y ψ (tp (e 1) (e 1)) ![x, z] - w' z * e 0 x
  --> lb : ip b b ≤ ip (R0 ψ (e 1)) (R0 ψ (e 1)) - ip (Y (ps ψ) (tp (e 1) (e 0))) (Y (ps ψ) (tp (e 1) (e 0)))
  have yr := fun a => Y_r S.r (tp_d (he.r a) (he.r a))
  --> yr : ∀ (a : ℕ), Rapid (Y ψ (tp (e a) (e a)))
  have k : ∀ y z, ∫ x, Y ψ (tp (e 0) (e 0)) ![x,z] * Y ψ (tp (e 1) (e 1)) ![x,y] = ∫ x, a ![x,z] * b ![x,y] := fun y z => by
    --> y z : Space  ⊢ … = ∫ (x : Space), a ![x, z] * b ![x, y]
    have p := (sl0 (yr 0) ![z]).decays₂; have q := (sl0 (yr 1) ![y]).decays₂
    --> p : Decays₂ fun x => Y ψ (tp (e 0) (e 0)) ![x, z];  q : Decays₂ fun x => Y ψ (tp (e 1) (e 1)) ![x, y]
    have p' := ((he.r 1).const_mul (w z)).decays₂; have q' := ((he.r 0).const_mul (w' y)).decays₂
    --> p' : Decays₂ fun x => w z * e 1 x;  q' : Decays₂ fun x => w' y * e 0 x
    simp only [ea, eb]
    --> ⊢ … = ∫ (x : Space), (Y ψ (tp (e 0) (e 0)) ![x, z] - w z * e 1 x) * (Y ψ (tp (e 1) (e 1)) ![x, y] - w' y * e 0 x)
    change ip _ _ = ip _ _
    --> ⊢ (ip (fun x => Y ψ (tp (e 0) (e 0)) ![x, z]) fun x => Y ψ (tp (e 1) (e 1)) ![x, y]) = ip (fun x => Y ψ (tp (e 0) (e 0)) ![x, z] - w z * e 1 x) fun x => Y ψ (tp (e 1) (e 1)) ![x, y] - w' y * e 0 x
    rw [ip_sub p p' (q.sub q'), ip_sub' q q' p, ip_sub' q q' p', ip_mul, ip_mul, ip_mul', ip_mul', ip_comm _ (e 0), S.orth (he.r 0), S.orth (he.r 1), he.o _ m1 _ m0]; /-> ⊢ … = (ip (fun x => Y ψ (tp (e 0) (e 0)) ![x, z]) fun x => Y ψ (tp (e 1) (e 1)) ![x, y]) - w' y * 0 - (w z * 0 - w z * (w' y * if 1 = 0 then 1 else 0)) -/ simp
  have l : ip a a / 4 + 4 * ip b b ≤ 2 * hol e ψ := by unfold hol g1 GA; /-> ⊢ ip a a / 4 + 4 * ip b b ≤ 2 * ((ip (R0 ψ (e 0)) (R0 ψ (e 0)) - ip (Y (ps ψ) (tp (e 0) (e 1))) (Y (ps ψ) (tp (e 0) (e 1)))) / 8 + 2 * (ip (R0 ψ (e 1)) (R0 ψ (e 1)) - ip (Y (ps ψ) (tp (e 1) (e 0))) (Y (ps ψ) (tp (e 1) (e 0))))) -/ linarith
  refine ⟨fun i => if i = 0 then a else b, fun i => by beta_reduce; split <;> assumption, k, ?_, l⟩
  --> ⊢ |GA e ψ 0 0 1 1| ≤ hol e ψ
  have : GA e ψ 0 0 1 1 = ip a b := by
    rw [GA, ip, ip, (integral_two_particles ((yr 0).mul_slow (yr 1).slow).integrable).2, (integral_two_particles (ra.mul_slow rb.slow).integrable).2]; /-> ⊢ ∫ (z : Space) (y : Space), Y ψ (tp (e 0) (e 0)) ![y, z] * Y ψ (tp (e 1) (e 1)) ![y, z] = ∫ (z : Space) (y : Space), a ![y, z] * b ![y, z] -/ simp only [k]
  rw [this]; /-> ⊢ |ip a b| ≤ hol e ψ -/ linarith [ip_am ra.decays₂ rb.decays₂ (a := 1/4) (by norm_num)]
def rr (f : Config 2 → ℝ) (y : Config 2) := ‖y 0 - y 1‖ * f y
@[fun_prop] theorem rr_r {f} (h : Rapid f) : Rapid (rr f) := by unfold rr; /-> ⊢ Rapid fun y => ‖y 0 - y 1‖ * f y -/ fun_prop
theorem rr_c (f g) : ip (rr f) g = ip (rr g) f := by unfold ip rr; sr; /-> x✝ : Config 2  ⊢ ‖x✝ 0 - x✝ 1‖ * f x✝ * g x✝ = ‖x✝ 0 - x✝ 1‖ * g x✝ * f x✝ -/ ring
def vv (ψ : Config 4 → ℝ) := ∫ x, 1 / ‖x 0 - x 2‖ * ψ x ^ 2
theorem baz (h : Rapid ψ) (s : Finset ι) {f β : ι → Config 2 → ℝ} (hf : ∀ i, Rapid (f i)) (hβ : ∀ i, Rapid (β i)) :
    2 * ∑ i ∈ s, ip (Y ψ (f i)) (β i) - ∑ i ∈ s, ∑ j ∈ s, ip (rr (f i)) (f j) * ip (β i) (β j) ≤ vv ψ := by
  have yr := fun i => Y_r h (hf i).decays₂
  --> yr : ∀ (i : ι), Rapid (Y ψ (f i))
  have := integral_mono (f := fun z => 2 * ∑ i ∈ s, Y ψ (f i) z * β i z - ∑ i ∈ s, ∑ j ∈ s, ip (rr (f i)) (f j) * (β i z * β j z)) (by fun_prop)
    ((UU_r h).ip (UU_r h) (f := fun y => 1 / ‖y 0 - y 1‖) (by fun_prop)).integrable fun z => by
    --> z : Config 2
    --> ⊢ (fun z => 2 * ∑ i ∈ s, Y ψ (f i) z * β i z - ∑ i ∈ s, ∑ j ∈ s, ip (rr (f i)) (f j) * (β i z * β j z)) z ≤ ∫ (y : Config 2), 1 / ‖y 0 - y 1‖ * (UU ψ y z * UU ψ y z)
    have hu := (UU_r h).sl z
    --> hu : Rapid fun y => UU ψ y z
    have hg := lc_r (s := s) (c := (β · z)) hf
    --> hg : Rapid (lc s (fun x => β x z) f)
    have e1 : ∑ i ∈ s, Y ψ (f i) z * β i z = ip (lc s (β · z) f) (UU ψ · z) := by rw [ip_lc (by fun_prop) hu.decays₂]; sr; /-> x✝¹ : ι;  x✝ : x✝¹ ∈ s  ⊢ Y ψ (f x✝¹) z * β x✝¹ z = β x✝¹ z * ip (f x✝¹) fun y => UU ψ y z -/ exact mul_comm _ _
    have e2 : ∑ i ∈ s, ∑ j ∈ s, ip (rr (f i)) (f j) * (β i z * β j z) = ip (rr (lc s (β · z) f)) (lc s (β · z) f) := by
      rw [ip_lc' (by fun_prop) (by fun_prop)]; refine sum_congr rfl fun i _ => ?_
      --> i : ι;  x✝ : i ∈ s
      --> ⊢ ∑ j ∈ s, ip (rr (f i)) (f j) * (β i z * β j z) = β i z * ip (rr (lc s (fun x => β x z) f)) (f i)
      rw [rr_c, ip_lc' (by fun_prop) (by fun_prop), mul_sum]; sr; /-> x✝ : x✝¹ ∈ s  ⊢ ip (rr (f i)) (f x✝¹) * (β i z * β x✝¹ z) = β i z * (β x✝¹ z * ip (rr (f i)) (f x✝¹)) -/ ring
    beta_reduce
    --> ⊢ 2 * ∑ i ∈ s, Y ψ (f i) z * β i z - ∑ i ∈ s, ∑ j ∈ s, ip (rr (f i)) (f j) * (β i z * β j z) ≤ ∫ (y : Config 2), 1 / ‖y 0 - y 1‖ * (UU ψ y z * UU ψ y z)
    rw [e1, e2]
    --> ⊢ (2 * ip (lc s (fun x => β x z) f) fun x => UU ψ x z) - ip (rr (lc s (fun x => β x z) f)) (lc s (fun x => β x z) f) ≤ …
    generalize lc s (β · z) f = g at hg
    --> g : Config 2 → ℝ;  hg : Rapid g
    --> ⊢ (2 * ip g fun x => UU ψ x z) - ip (rr g) g ≤ ∫ (y : Config 2), 1 / ‖y 0 - y 1‖ * (UU ψ y z * UU ψ y z)
    have key : ∀ u : Config 2 → ℝ, Rapid u → 2 * ip g u - ip (rr g) g ≤ ∫ y, 1 / ‖y 0 - y 1‖ * (u y * u y) := fun u hu => by
      --> u : Config 2 → ℝ;  hu : Rapid u
      --> ⊢ 2 * ip g u - ip (rr g) g ≤ ∫ (y : Config 2), 1 / ‖y 0 - y 1‖ * (u y * u y)
      unfold ip rr
      --> ⊢ (2 * ∫ (x : Config 2), g x * u x) - ∫ (x : Config 2), ‖x 0 - x 1‖ * g x * g x ≤ …
      rw [← integral_const_mul, ← integral_sub (by fun_prop) (by fun_prop)]
      --> ⊢ ∫ (a : Config 2), 2 * (g a * u a) - ‖a 0 - a 1‖ * g a * g a ≤ ∫ (y : Config 2), 1 / ‖y 0 - y 1‖ * (u y * u y)
      refine integral_mono_ae (by fun_prop) (by fun_prop) (ae_distinct.mono fun y hy => ?_)
      --> y : Config 2;  hy : ∀ (i j : Fin 2), i ≠ j → y i ≠ y j
      --> ⊢ (fun a => 2 * (g a * u a) - ‖a 0 - a 1‖ * g a * g a) y ≤ (fun y => 1 / ‖y 0 - y 1‖ * (u y * u y)) y
      have : 0 < ‖y 0 - y 1‖ := norm_pos_iff.2 (sub_ne_zero.2 (hy 0 1 (by decide)))
      beta_reduce; rw [one_div_mul_eq_div, le_div_iff₀ this]; /-> ⊢ (2 * (g y * u y) - ‖y 0 - y 1‖ * g y * g y) * ‖y 0 - y 1‖ ≤ u y * u y -/ nlinarith [sq_nonneg (u y - ‖y 0 - y 1‖ * g y)]
    exact key _ hu
  --> this : ∫ (x : Config 2), 2 * ∑ i ∈ s, Y ψ (f i) x * β i x - ∑ i ∈ s, ∑ j ∈ s, ip (rr (f i)) (f j) * (β i x * β j x) ≤ ∫ (x : Config 2) (y : Config 2), 1 / ‖y 0 - y 1‖ * (UU ψ y x * UU ψ y x)
  isplit at this
  --> this : (2 * ∑ i ∈ s, ∫ (a : Config 2), Y ψ (f i) a * β i a) - ∑ x ∈ s, ∑ x_1 ∈ s, ip (rr (f x)) (f x_1) * ∫ (a : Config 2), β x a * β x_1 a ≤ …
  refine this.trans_eq ?_
  --> ⊢ ∫ (x : Config 2) (y : Config 2), 1 / ‖y 0 - y 1‖ * (UU ψ y x * UU ψ y x) = vv ψ
  rw [vv, f_22 (by fun_prop)]; /-> ⊢ … = ∫ (z : Config 2) (y : Config 2), 1 / ‖![y 0, z 0, y 1, z 1] 0 - ![y 0, z 0, y 1, z 1] 2‖ * ψ ![y 0, z 0, y 1, z 1] ^ 2 -/ simp [UU, sq]
theorem off_le {β : ℕ → ℕ → Config 2 → ℝ} (hβ : ∀ p q, Rapid (β p q)) {A B : T4} {δ : ℝ} (h : ∀ p < M, ∀ q < M, ∀ r < M, ∀ s < M, |A p q r s + (if p = r ∧ q = s then M * M * δ else 0) - B p q r s| ≤ δ) :
    dot M A (fun p q r s => ip (β p q) (β r s)) ≤ dot M B (fun p q r s => ip (β p q) (β r s)) := by
  have : dot M (fun p q r s => A p q r s + (if p = r ∧ q = s then M * M * δ else 0) - B p q r s) (fun p q r s => ip (β p q) (β r s)) ≤ S4 M fun p q r s => δ * ((ip (β p q) (β p q) + ip (β r s) (β r s)) * (1/2)) := by
    unfold dot S4; gcongr 4 with p a q b r c s d
    --> p : ℕ;  a : p ∈ range M;  q : ℕ;  b : q ∈ range M;  r : ℕ;  c : r ∈ range M;  s : ℕ;  d : s ∈ range M
    --> ⊢ (fun p q r s => … p q r s * (fun p q r s => ip (β p q) (β r s)) p q r s) p q r s ≤ (fun p q r s => …) p q r s
    rw [mem_range] at a b c d
    --> a : p < M;  b : q < M;  c : r < M;  d : s < M
    have k := h p a q b r c s d
    --> k : |(A p q r s + if p = r ∧ q = s then ↑M * ↑M * δ else 0) - B p q r s| ≤ δ
    refine (le_abs_self _).trans ?_
    --> ⊢ |(fun p q r s => (fun p q r s => (A p q r s + if p = r ∧ q = s then ↑M * ↑M * δ else 0) - B p q r s) p q r s * (fun p q r s => ip (β p q) (β r s)) p q r s) p q r s| ≤ (fun p q r s => δ * ((ip (β p q) (β p q) + ip (β r s) (β r s)) * (1 / 2))) p q r s
    rw [abs_mul]; /-> ⊢ |…| * |…| ≤ … -/ exact mul_le_mul k (by linarith [ip_am (hβ p q).decays₂ (hβ r s).decays₂ one_pos]) (abs_nonneg _) ((abs_nonneg _).trans k)
  rw [dsub, dadd, ddiag] at this
  --> this : ((dot M A fun p q r s => ip (β p q) (β r s)) + ∑ p ∈ range M, ∑ q ∈ range M, ↑M * ↑M * δ * ip (β p q) (β p q) - dot M B fun p q r s => ip (β p q) (β r s)) ≤ …
  simp only [S4, ← mul_sum, ← sum_mul, sum_add_distrib, sum_const, card_range, nsmul_eq_mul] at this
  --> this : (… + ↑M * ↑M * δ * ∑ i ∈ range M, ∑ i_1 ∈ range M, ip (β i i_1) (β i i_1) - …) ≤ δ * ((↑M * (↑M * ∑ i ∈ range M, ∑ i_1 ∈ range M, ip (β i i_1) (β i i_1)) + ↑M * (↑M * ∑ i ∈ range M, ∑ i_1 ∈ range M, ip (β i i_1) (β i i_1))) * (1 / 2))
  linarith
def mm (M : ℕ) (A B : T4) : T4 := fun p q r s => ∑ t ∈ range M, ∑ u ∈ range M, A p q t u * B t u r s
theorem mmP (A B : T4) (p q r s) : mm M A B p q r s = ∑ K ∈ PP M, A p q K.1 K.2 * B K.1 K.2 r s := by simp only [mm, PP, sum_product]
def VB (M : ℕ) (V R : T4) : T4 := fun p q r s => 2 * V p q r s - mm M (fun p q r s => V r s p q) (mm M R V) p q r s
theorem baz2 (h : Rapid ψ) (he : ∀ i, Rapid (e i)) {φ : ℕ → Config 2 → ℝ} (hφ : ∀ i, Rapid (φ i)) (V : T4) {R : T4} {δ : ℝ} (n : ℕ)
    (hR : ∀ p < M, ∀ q < M, ∀ r < M, ∀ s < M, |ip (rr (tp (e p) (e q))) (tp (e r) (e s)) + (if p = r ∧ q = s then M * M * δ else 0) - R p q r s| ≤ δ) :
    dot M (VB M V R) (GA e ψ) + ∑ a ∈ range n, (2 * ip (Y ψ (φ a)) (Y ψ (tp (e a) (e a))) - ∑ b ∈ range n, ip (rr (φ a)) (φ b) * GA e ψ a a b b
      - 2 * d2 M (fun p q => d2 M (fun r s => ip (tp (e r) (e s)) (rr (φ a))) (fun r s => V r s p q)) (fun p q => GA e ψ p q a a)) ≤ vv ψ := by
  have yr := fun p q => Y_r h (tp_d (he p) (he q))
  --> yr : ∀ (p q : ℕ), Rapid (Y ψ (tp (e p) (e q)))
  have yd : ∀ J : ℕ × ℕ, Decays₂ (Y ψ (tp (e J.1) (e J.2))) := fun J => (yr _ _).decays₂
  obtain ⟨β, hb⟩ : ∃ β : ℕ → ℕ → Config 2 → ℝ, β = fun p q => lc (PP M) (fun J => V p q J.1 J.2) fun J => Y ψ (tp (e J.1) (e J.2)) := ⟨_, rfl⟩
  have br : ∀ p q, Rapid (β p q) := fun p q => hb ▸ lc_r fun _ => yr _ _
  have a := baz h ((PP M).disjSum (range n)) (f := Sum.elim (fun I => tp (e I.1) (e I.2)) φ) (β := Sum.elim (fun I => β I.1 I.2) fun a => Y ψ (tp (e a) (e a)))
    (by rintro (i|i); exacts [tp_r (he _) (he _), hφ _]) (by rintro (i|i); /-> i : ℕ × ℕ  ⊢ Rapid (Sum.elim (fun I => β I.1 I.2) (fun a => Y ψ (tp (e a) (e a))) (Sum.inl i)) -/ exacts [br _ _, yr _ _])
  simp only [sum_disjSum, Sum.elim_inl, Sum.elim_inr, sum_add_distrib] at a
  have o := off_le br hR
  --> o : (dot M (fun p q r s => ip (rr (tp (e p) (e q))) (tp (e r) (e s))) fun p q r s => ip (β p q) (β r s)) ≤ dot M R fun p q r s => ip (β p q) (β r s)
  have bl : ∀ p q r s, ip (β p q) (Y ψ (tp (e r) (e s))) = ∑ J ∈ PP M, V p q J.1 J.2 * GA e ψ J.1 J.2 r s := fun p q r s => by rw [hb]; /-> p q r s : ℕ  ⊢ ip ((fun p q => lc (PP M) (fun J => V p q J.1 J.2) fun J => Y ψ (tp (e J.1) (e J.2))) p q) (Y ψ (tp (e r) (e s))) = ∑ J ∈ PP M, V p q J.1 J.2 * GA e ψ J.1 J.2 r s -/ exact ip_lc yd (yd (r,s))
  have e1 : ∑ I ∈ PP M, ip (Y ψ (tp (e I.1) (e I.2))) (β I.1 I.2) = dot M V (GA e ψ) := by
    rw [dot, SP, hb]; /-> ⊢ ∑ I ∈ PP M, ip (Y ψ (tp (e I.1) (e I.2))) ((fun p q => lc (PP M) (fun J => V p q J.1 J.2) fun J => Y ψ (tp (e J.1) (e J.2))) I.1 I.2) = ∑ I ∈ PP M, ∑ J ∈ PP M, V I.1 I.2 J.1 J.2 * GA e ψ I.1 I.2 J.1 J.2 -/ refine sum_congr rfl fun I _ => ip_lc' yd (yd I)
  have e2 : dot M R (fun p q r s => ip (β p q) (β r s)) = dot M (mm M (fun p q r s => V r s p q) (mm M R V)) (GA e ψ) := by
    simp only [dot, SP, mmP, hb, ip_ll yd yd, mul_sum, sum_mul]
    --> ⊢ ∑ I ∈ PP M, ∑ J ∈ PP M, ∑ x ∈ PP M, ∑ i ∈ PP M, R I.1 I.2 J.1 J.2 * (V I.1 I.2 x.1 x.2 * (V J.1 J.2 i.1 i.2 * ip (Y ψ (tp (e x.1) (e x.2))) (Y ψ (tp (e i.1) (e i.2))))) = ∑ I ∈ PP M, ∑ J ∈ PP M, ∑ x ∈ PP M, ∑ i ∈ PP M, V x.1 x.2 I.1 I.2 * (R x.1 x.2 i.1 i.2 * V i.1 i.2 J.1 J.2) * GA e ψ I.1 I.2 J.1 J.2
    rw [sum_congr rfl fun _ _ => sum_comm, sum_comm]; refine sum_congr rfl fun _ _ => ?_
    --> x✝¹ : ℕ × ℕ;  x✝ : x✝¹ ∈ PP M
    --> ⊢ ∑ x ∈ PP M, ∑ x_1 ∈ PP M, ∑ i ∈ PP M, R x.1 x.2 x_1.1 x_1.2 * (V x.1 x.2 x✝¹.1 x✝¹.2 * (V x_1.1 x_1.2 i.1 i.2 * ip (Y ψ (tp (e x✝¹.1) (e x✝¹.2))) (Y ψ (tp (e i.1) (e i.2))))) = ∑ J ∈ PP M, ∑ x ∈ PP M, ∑ i ∈ PP M, V x.1 x.2 x✝¹.1 x✝¹.2 * … * GA e ψ x✝¹.1 x✝¹.2 J.1 J.2
    rw [sum_congr rfl fun _ _ => sum_comm, sum_comm]; sr; unfold GA; /-> x✝⁶ : x✝⁷ ∈ PP M;  x✝⁴ : x✝⁵ ∈ PP M;  x✝² : x✝³ ∈ PP M  ⊢ R x✝³.1 x✝³.2 x✝¹.1 x✝¹.2 * (V x✝³.1 x✝³.2 x✝⁷.1 x✝⁷.2 * (V x✝¹.1 x✝¹.2 x✝⁵.1 x✝⁵.2 * ip (Y ψ (tp (e x✝⁷.1) (e x✝⁷.2))) (Y ψ (tp (e x✝⁵.1) (e x✝⁵.2))))) = V x✝³.1 x✝³.2 x✝⁷.1 x✝⁷.2 * (R x✝³.1 x✝³.2 x✝¹.1 x✝¹.2 * V x✝¹.1 x✝¹.2 x✝⁵.1 x✝⁵.2) * ip (Y ψ (tp (e x✝⁷.1) (e x✝⁷.2))) (Y ψ (tp (e x✝⁵.1) (e x✝⁵.2))) -/ ring
  have e3 : ∀ a, d2 M (fun p q => d2 M (fun r s => ip (tp (e r) (e s)) (rr (φ a))) (fun r s => V r s p q)) (fun p q => GA e ψ p q a a) = ∑ I ∈ PP M, ip (rr (tp (e I.1) (e I.2))) (φ a) * ip (β I.1 I.2) (Y ψ (tp (e a) (e a))) := fun a => by
    --> a : ℕ
    --> ⊢ (d2 M … fun p q => GA e ψ p q a a) = ∑ I ∈ PP M, ip (rr (tp (e I.1) (e I.2))) (φ a) * ip (β I.1 I.2) (Y ψ (tp (e a) (e a)))
    simp only [bl, d2, mul_sum, sum_mul]; rw [sum_comm (s := PP M)]; simp only [PP, sum_product]; sr; rw [rr_c, ip_comm]; /-> x✝⁶ : x✝⁷ ∈ range M;  x✝⁴ : x✝⁵ ∈ range M;  x✝² : x✝³ ∈ range M;  x✝ : x✝¹ ∈ range M  ⊢ ip (rr (φ a)) (tp (e x✝³) (e x✝¹)) * V x✝³ x✝¹ x✝⁷ x✝⁵ * GA e ψ x✝⁷ x✝⁵ a a = ip (rr (φ a)) (tp (e x✝³) (e x✝¹)) * (V x✝³ x✝¹ x✝⁷ x✝⁵ * GA e ψ x✝⁷ x✝⁵ a a) -/ ring
  have e4 : ∑ a ∈ range n, ∑ I ∈ PP M, ip (rr (φ a)) (tp (e I.1) (e I.2)) * ip (Y ψ (tp (e a) (e a))) (β I.1 I.2) = ∑ a ∈ range n, ∑ I ∈ PP M, ip (rr (tp (e I.1) (e I.2))) (φ a) * ip (β I.1 I.2) (Y ψ (tp (e a) (e a))) := by sr; /-> x✝² : x✝³ ∈ range n;  x✝¹ : ℕ × ℕ;  x✝ : x✝¹ ∈ PP M  ⊢ ip (rr (φ x✝³)) (tp (e x✝¹.1) (e x✝¹.2)) * ip (Y ψ (tp (e x✝³) (e x✝³))) (β x✝¹.1 x✝¹.2) = ip (rr (tp (e x✝¹.1) (e x✝¹.2))) (φ x✝³) * ip (β x✝¹.1 x✝¹.2) (Y ψ (tp (e x✝³) (e x✝³))) -/ rw [rr_c, ip_comm (β _ _)]
  rw [e1, e4, sum_comm (s := PP M) (t := range n)] at a
  rw [e2, dot, SP] at o
  --> o : ∑ I ∈ PP M, ∑ J ∈ PP M, ip (rr (tp (e I.1) (e I.2))) (tp (e J.1) (e J.2)) * ip (β I.1 I.2) (β J.1 J.2) ≤ dot M (mm M (fun p q r s => V r s p q) (mm M R V)) (GA e ψ)
  unfold VB; rw [dsub, dmul]
  --> ⊢ 2 * dot M V (GA e ψ) - dot M (mm M (fun p q r s => V r s p q) (mm M R V)) (GA e ψ) + … ≤ vv ψ
  simp only [e3, sum_sub_distrib, ← mul_sum]
  --> ⊢ … + (2 * ∑ i ∈ range n, ip (Y ψ (φ i)) (Y ψ (tp (e i) (e i))) - ∑ x ∈ range n, ∑ b ∈ range n, ip (rr (φ x)) (φ b) * GA e ψ x x b b - 2 * ∑ i ∈ range n, ∑ I ∈ PP M, ip (rr (tp (e I.1) (e I.2))) (φ i) * ip (β I.1 I.2) (Y ψ (tp (e i) (e i)))) ≤ vv ψ
  simp only [GA] at *
  --> bl : ∀ (p q r s : ℕ), ip (β p q) (Y ψ (tp (e r) (e s))) = ∑ J ∈ PP M, V p q J.1 J.2 * ip (Y ψ (tp (e J.1) (e J.2))) (Y ψ (tp (e r) (e s)))
  --> e3 : ∀ (a : ℕ), (d2 M … fun p q => ip (Y ψ (tp (e p) (e q))) (Y ψ (tp (e a) (e a)))) = …
  --> ⊢ … + (… - ∑ x ∈ range n, ∑ b ∈ range n, ip (rr (φ x)) (φ b) * ip (Y ψ (tp (e x) (e x))) (Y ψ (tp (e b) (e b))) - …) ≤ vv ψ
  linarith
end L
end
end

-- Module Pair
section
noncomputable section
namespace L
open QM Finset
variable {M : ℕ} {ψ : Config 4 → ℝ} {ε : ℝ} {e : ℕ → Space → ℝ}
def Fq (M : ℕ) (e : ℕ → Space → ℝ) (F : ℕ → ℕ → ℝ) (f g : Space → ℝ) := ∑ p ∈ range M, ∑ q ∈ range M, F p q * (ip (e q) f * ip (e p) g)
def kk (M : ℕ) (e : ℕ → Space → ℝ) (F : ℕ → ℕ → ℝ) (v : Space → ℝ) (f g : Space → ℝ) := form₁ v f g - Fq M e F f g
def Ft (M : ℕ) (e : ℕ → Space → ℝ) (F : ℕ → ℕ → ℝ) (t : Config 2 → ℝ) (p : ℕ) := lc (range M) (F p) fun q => r0 (e q) t
def es (M : ℕ) (e ρ : ℕ → Space → ℝ) (y : Config 2) := ∑ p ∈ range M, tp (e p) (ρ p) y
@[fun_prop] theorem es_r {ρ : ℕ → Space → ℝ} (he : ∀ p, Rapid (e p)) (h : ∀ p, Rapid (ρ p)) : Rapid (es M e ρ) := by unfold es; /-> ⊢ Rapid fun y => ∑ p ∈ range M, tp (e p) (ρ p) y -/ fun_prop
theorem Ft_r {F t} (he : ∀ p, Rapid (e p)) (h : Rapid t) (p) : Rapid (Ft M e F t p) := lc_r fun q => r0_r (he q) h
theorem kk_form {F : ℕ → ℕ → ℝ} {v} (he : ∀ p, Rapid (e p)) (hv : Weight v) (hF : ∀ p q, F p q = F q p) : IsForm Trial (kk M e F v) := by
  refine (isL2Form_form₁ hv).toIsForm.sub (P := Fq M e F) ⟨isSubspace_trial, fun f g _ _ => ?_, fun f hf t a b ha hb => ?_⟩
  --> f g : Space → ℝ;  x✝¹ : Trial f;  x✝ : Trial g  ⊢ Fq M e F f g = Fq M e F g f
  · unfold Fq; rw [sum_comm]; sr; rw [hF]; /-> x✝² : x✝³ ∈ range M;  x✝ : x✝¹ ∈ range M  ⊢ F x✝³ x✝¹ * (ip (e x✝³) f * ip (e x✝¹) g) = F x✝³ x✝¹ * (ip (e x✝¹) g * ip (e x✝³) f) -/ ring
  --> f : Space → ℝ;  hf : Trial f;  t : ℝ;  a b : Space → ℝ;  ha : Trial a;  hb : Trial b
  --> ⊢ Fq M e F f (t • a + b) = t * Fq M e F f a + Fq M e F f b
  · change Fq M e F f (fun x => t * a x + b x) = _
    --> ⊢ (Fq M e F f fun x => t * a x + b x) = t * Fq M e F f a + Fq M e F f b
    unfold Fq; ips; simp only [mul_sum, ← sum_add_distrib]; sr; /-> x✝² : x✝³ ∈ range M;  x✝ : x✝¹ ∈ range M  ⊢ F x✝³ x✝¹ * (ip (e x✝¹) f * (t * ip (e x✝³) a + ip (e x✝³) b)) = t * (F x✝³ x✝¹ * (ip (e x✝¹) f * ip (e x✝³) a)) + F x✝³ x✝¹ * (ip (e x✝¹) f * ip (e x✝³) b) -/ ring
theorem test_sl (h : Test ψ) (z) : Test fun x => ψ (Matrix.vecCons x z) := by
  simpa [Matrix.vecCons] using (Slice.one 0).test h (Matrix.vecCons 0 z)
theorem pd_sl {n} {Φ : Config (n+1) → ℝ} (h : Differentiable ℝ Φ) (z k x) : pd (unit k) (fun x => Φ (Matrix.vecCons x z)) x = pd (unitOf 0 k) Φ (Matrix.vecCons x z) := by
  have := (h _).hasFDerivAt.comp x (hasFDerivAt_update (𝕜 := ℝ) (Matrix.vecCons 0 z) (i := 0) x)
  --> this : HasFDerivAt (Φ ∘ Function.update (Matrix.vecCons 0 z) 0) (fderiv ℝ Φ (Function.update (Matrix.vecCons 0 z) 0 x) ∘SL ContinuousLinearMap.pi (Pi.single 0 (ContinuousLinearMap.id ℝ Space))) x
  simp only [Function.comp_def, Matrix.vecCons, Fin.update_cons_zero] at this
  --> this : HasFDerivAt (fun x => Φ (Fin.cons x z)) (fderiv ℝ Φ (Fin.cons x z) ∘SL …) x
  simp only [pd, Matrix.vecCons, this.fderiv, ContinuousLinearMap.comp_apply]; congr 1; ext1 i
  --> i : Fin (n + 1)
  --> ⊢ (ContinuousLinearMap.pi (Pi.single 0 (ContinuousLinearMap.id ℝ Space))) (unit k) i = unitOf 0 k i
  by_cases hi : i = 0 <;> simp [unitOf, hi]
def h1 (v : Space → ℝ) (ψ : Config 4 → ℝ) := (∫ x, gradSqOf 0 ψ x) / 2 + ∫ x, v (x 0) * ψ x ^ 2
theorem kk_int {F v} (h : Test ψ) (he : ∀ p, Rapid (e p)) (hv : Weight v) :
    Integrable (fun z : Config 3 => kk M e F v (fun x => ψ (Matrix.vecCons x z)) (fun x => ψ (Matrix.vecCons x z))) ∧
    ∫ z : Config 3, kk M e F v (fun x => ψ (Matrix.vecCons x z)) (fun x => ψ (Matrix.vecCons x z)) = h1 v ψ - d2 M F (g1 e ψ) := by
  have r := h.rapid
  --> r : Rapid ψ
  obtain ⟨A, hA, eA⟩ : ∃ A, Rapid A ∧ ∀ z, (∫ x, gradSqOf 0 ψ (Matrix.vecCons x z)) = A z := ⟨_, ri (Rapid.gradSqOf h.trial 0) (f := fun _ => 1) (by fun_prop) (fun z y => Matrix.vecCons y z), by simp⟩
  obtain ⟨B, hB, eB⟩ : ∃ B, Rapid B ∧ ∀ z, (∫ x, v x * ψ (Matrix.vecCons x z) ^ 2) = B z := ⟨_, ri (r.pow 2) hv (fun z y => Matrix.vecCons y z), by simp⟩
  have : ∀ z, kk M e F v (fun x => ψ (Matrix.vecCons x z)) (fun x => ψ (Matrix.vecCons x z)) = A z / 2 + B z - ∑ p ∈ range M, ∑ q ∈ range M, F p q * (R0 ψ (e q) z * R0 ψ (e p) z) := fun z => by
    --> z : Fin 3 → Space
    --> ⊢ (kk M e F v (fun x => ψ (Matrix.vecCons x z)) fun x => ψ (Matrix.vecCons x z)) = A z / 2 + B z - ∑ p ∈ range M, ∑ q ∈ range M, F p q * (R0 ψ (e q) z * R0 ψ (e p) z)
    rw [kk, form₁_self hv (test_sl h z).trial, ← eA, ← eB]; simp only [gradSq, pd_sl (h.smooth.differentiable (by simp))]; /-> ⊢ (((∫ (x : Space), ∑ x_1, pd (unitOf 0 x_1) ψ (Matrix.vecCons x z) ^ 2) / 2 + ∫ (x : Space), v x * ψ (Matrix.vecCons x z) ^ 2) - Fq M e F (fun x => ψ (Matrix.vecCons x z)) fun x => ψ (Matrix.vecCons x z)) = ((∫ (x : Space), gradSqOf 0 ψ (Matrix.vecCons x z)) / 2 + ∫ (x : Space), v x * ψ (Matrix.vecCons x z) ^ 2) - … -/ rfl
  simp only [this]
  --> ⊢ Integrable (fun z => A z / 2 + B z - ∑ p ∈ range M, ∑ q ∈ range M, F p q * (R0 ψ (e q) z * R0 ψ (e p) z)) volume ∧ ∫ (z : Config 3), A z / 2 + B z - ∑ p ∈ range M, ∑ q ∈ range M, F p q * (R0 ψ (e q) z * R0 ψ (e p) z) = h1 v ψ - d2 M F (g1 e ψ)
  have := fun p => R0_r r (he p)
  --> this : ∀ (p : ℕ), Rapid (R0 ψ (e p))
  refine ⟨by fun_prop, ?_⟩
  --> ⊢ ∫ (z : Config 3), A z / 2 + B z - ∑ p ∈ range M, ∑ q ∈ range M, F p q * (R0 ψ (e q) z * R0 ψ (e p) z) = h1 v ψ - d2 M F (g1 e ψ)
  isplit
  --> ⊢ ((∫ (a : Config 3), A a) / 2 + ∫ (a : Config 3), B a) - ∑ x ∈ range M, ∑ x_1 ∈ range M, F x x_1 * ∫ (a : Config 3), R0 ψ (e x_1) a * R0 ψ (e x) a = h1 v ψ - d2 M F (g1 e ψ)
  rw [h1, f_in (G := fun x => gradSqOf 0 ψ x) (by fun_prop), f_in (G := fun x => v (x 0) * ψ x ^ 2) (by fun_prop)]
  --> ⊢ … = ((∫ (z : Config 3) (y : Space), gradSqOf 0 ψ (Matrix.vecCons y z)) / 2 + ∫ (z : Config 3) (y : Space), v (Matrix.vecCons y z 0) * ψ (Matrix.vecCons y z) ^ 2) - d2 M F (g1 e ψ)
  simp only [Matrix.cons_val_zero, eA, eB, d2, g1, ip]; congr 1; sr; /-> x✝² : x✝³ ∈ range M;  x✝ : x✝¹ ∈ range M  ⊢ F x✝³ x✝¹ * ∫ (a : Config 3), R0 ψ (e x✝¹) a * R0 ψ (e x✝³) a = F x✝³ x✝¹ * ∫ (x : Config 3), R0 ψ (e x✝³) x * R0 ψ (e x✝¹) x -/ exact congrArg _ (ip_comm _ _)
section
variable (h : Rapid ψ) {f g β : Config 2 → ℝ} (hf : Decays₂ f) (hg : Decays₂ g) (hβ : Rapid β)
theorem Y_mul (c : ℝ) : ip (Y ψ fun y => c * f y) β = c * ip (Y ψ f) β := by rw [← ip_mul]; congr 1; ext z; /-> z : Config 2  ⊢ Y ψ (fun y => c * f y) z = c * Y ψ f z -/ exact ip_mul c
include h hβ
theorem Y_es {ρ : ℕ → Space → ℝ} (he : ∀ p, Rapid (e p)) (hρ : ∀ p, Rapid (ρ p)) : ip (Y ψ (es M e ρ)) β = ∑ p ∈ range M, ip (Y ψ (tp (e p) (ρ p))) β := by
  rw [← ip_sum _ (fun p => (Y_r h (tp_d (he p) (hρ p))).decays₂) hβ.decays₂]; congr 1; ext z; /-> z : Config 2  ⊢ Y ψ (es M e ρ) z = ∑ i ∈ range M, Y ψ (tp (e i) (ρ i)) z -/ exact ip_sum _ (fun p => tp_d (he p) (hρ p)) ((UU_r h).sl z).decays₂
include hf hg
theorem Y_add : ip (Y ψ fun y => f y + g y) β = ip (Y ψ f) β + ip (Y ψ g) β := by
  rw [← ip_add (Y_r h hf).decays₂ (Y_r h hg).decays₂ hβ.decays₂]; congr 1; ext z; /-> z : Config 2  ⊢ Y ψ (fun y => f y + g y) z = Y ψ f z + Y ψ g z -/ exact ip_add hf hg ((UU_r h).sl z).decays₂
end
/-- `s a + φ a / 2 = m a + Σ e ⊗ d a` -/
theorem pair_main {F v t s s'} (T : TailD (kk M e F v) v t s s') (S : St ψ ε) (hψ : Test ψ) (he : ON (range M) e) (h2 : 1 < M)
    {φ m : ℕ → Config 2 → ℝ} {d : ℕ → ℕ → Space → ℝ} (hφ : ∀ a, Rapid (φ a)) (hm : ∀ a, Decays₂ (m a)) (hd : ∀ a p, Rapid (d a p))
    (eq : ∀ a y, s a y + 1/2 * φ a y = m a y + es M e (d a) y) {K l : ℝ} {Λ κ cR : ℕ → ℝ} {cd : ℕ → ℕ → ℝ} (l0 : 0 < l) (Λ0 : ∀ p < M, 0 < Λ p)
    (hκ : ∀ a < 2, ip (s a) (t a) ≤ κ a ∧ κ a ≤ K)
    (hR : ∀ a < 2, nr (fun y => m a y + sw (m a) y) ≤ cR a)
    (hD : ∀ p < M, ∀ a < 2, Qf (range M) e (d a p) (d a p) ≤ cd a p) :
    d2 M F (g1 e ψ) - 8 * K * hol e ψ - l * (ip ψ ψ - ∑ p ∈ range M, ∑ q ∈ range M, GA e ψ p q p q)
      - 2 * ∑ p ∈ range M, Λ p * (g1 e ψ p p - ∑ q ∈ range M, GA e ψ p q p q)
      + ∑ a ∈ range 2, (4 * d2 M (fun p q => ip (tp (e p) (e q)) (m a) + ip (e q) (d a p)) (fun p q => GA e ψ p q a a) - 2 * κ a * GA e ψ a a a a
        - (cR a ^ 2 / l + 2 * ∑ p ∈ range M, cd a p / Λ p) * (GA e ψ a a a a + hol e ψ)
        - 2 * ip (Y ψ (φ a)) (Y ψ (tp (e a) (e a)))) ≤ h1 v ψ := by
  have r := S.r; have er := he.r
  --> r : Rapid ψ;  er : ∀ (i : ℕ), Rapid (e i)
  have br := fun a => Y_r r (tp_d (er a) (er a))
  --> br : ∀ (a : ℕ), Rapid (Y ψ (tp (e a) (e a)))
  obtain ⟨γ, γr, g2, g3, g4⟩ := S.holes he h2
  --> γ : ℕ → Config 2 → ℝ;  γr : ∀ (a : ℕ), Rapid (γ a)
  --> g2 : ∀ (y z : Space), ∫ (x : Space), Y ψ (tp (e 0) (e 0)) ![x, z] * Y ψ (tp (e 1) (e 1)) ![x, y] = ∫ (x : Space), γ 0 ![x, z] * γ 1 ![x, y]
  --> g3 : |GA e ψ 0 0 1 1| ≤ hol e ψ;  g4 : ip (γ 0) (γ 0) / 4 + 4 * ip (γ 1) (γ 1) ≤ 2 * hol e ψ
  obtain ⟨i1, i2⟩ := kk_int (M := M) (F := F) hψ er T.v2.weight
  --> i1 : Integrable (fun z => kk M e F v (fun x => ψ (Matrix.vecCons x z)) fun x => ψ (Matrix.vecCons x z)) volume
  --> i2 : (∫ (z : Config 3), kk M e F v (fun x => ψ (Matrix.vecCons x z)) fun x => ψ (Matrix.vecCons x z)) = h1 v ψ - d2 M F (g1 e ψ)
  have A := T.main S (fun z => (test_sl hψ z).trial) br γr g2 g3 g4 (fun a ha => (hκ a ha).1.trans (hκ a ha).2) i1
  --> A : ∑ a ∈ range 2, (4 * ip (Rd (UU ψ) (s a)) (Y ψ (tp (e a) (e a))) - 2 * ip (s a) (t a) * ip (Y ψ (tp (e a) (e a))) (Y ψ (tp (e a) (e a)))) - 8 * K * hol e ψ ≤ ∫ (z : Config 3), kk M e F v (fun x => ψ (Matrix.vecCons x z)) fun x => ψ (Matrix.vecCons x z)
  rw [i2] at A
  --> A : … ≤ h1 v ψ - d2 M F (g1 e ψ)
  have B := (UU_r r).chan he.ww (d := fun a y => m a y + sw (m a) y) (by fun_prop) br l0 g3 (c := fun a => cR a ^ 2) fun a ha => by
    --> a : ℕ;  ha : a < 2
    --> ⊢ (Qf (PP M) (ww e) (fun y => m a y + sw (m a) y) fun y => m a y + sw (m a) y) ≤ cR a ^ 2
    refine (sub_le_self _ (sum_nonneg fun _ _ => mul_self_nonneg _)).trans ?_
    --> ⊢ (ip (fun y => m a y + sw (m a) y) fun y => m a y + sw (m a) y) ≤ cR a ^ 2
    rw [← nr_sq]; /-> ⊢ (nr fun y => m a y + sw (m a) y) ^ 2 ≤ cR a ^ 2 -/ exact pow_le_pow_left₀ (nr_nn _) (hR a ha) 2
  --> B : 0 ≤ l * ((∫ (z : Config 2), ip (fun x => UU ψ x z) fun x => UU ψ x z) - ∑ i ∈ PP M, ip (Rd (UU ψ) (ww e i)) (Rd (UU ψ) (ww e i))) + ∑ a ∈ range 2, (2 * (ip (Rd (UU ψ) fun y => m a y + sw (m a) y) (Y ψ (tp (e a) (e a))) - ∑ i ∈ PP M, (ip (ww e i) fun y => m a y + sw (m a) y) * ip (Rd (UU ψ) (ww e i)) (Y ψ (tp (e a) (e a)))) + cR a ^ 2 / l * (ip (Y ψ (tp (e a) (e a))) (Y ψ (tp (e a) (e a))) + hol e ψ))
  rw [UU_n r] at B
  --> B : 0 ≤ l * (ip ψ ψ - …) + …
  have C := sum_nonneg (s := range M) fun p hp => R2.chan (U := VV ψ (e p)) (mid_r (R0_r r (er p))) he (d := fun a => d a p) (by fun_prop) br (Λ0 p (mem_range.1 hp)) g3 (hD p (mem_range.1 hp))
  have n1 : ∀ p, ∫ z, ip (VV ψ (e p) · z) (VV ψ (e p) · z) = g1 e ψ p p := fun p => mid_n (R0_r r (er p))
  simp only [n1, ← Y_tp r (er _) (er _), ← Y_tp r (er _) (hd _ _)] at C
  --> C : 0 ≤ ∑ x ∈ range M, (Λ x * (g1 e ψ x x - ∑ x_1 ∈ range M, ip (Y ψ (tp (e x) (e x_1))) (Y ψ (tp (e x) (e x_1)))) + ∑ x_1 ∈ range 2, (2 * (ip (Y ψ (tp (e x) (d x_1 x))) (Y ψ (tp (e x_1) (e x_1))) - ∑ x_2 ∈ range M, ip (e x_2) (d x_1 x) * ip (Y ψ (tp (e x) (e x_2))) (Y ψ (tp (e x_1) (e x_1)))) + cd x_1 x / Λ x * (ip (Y ψ (tp (e x_1) (e x_1))) (Y ψ (tp (e x_1) (e x_1))) + hol e ψ)))
  have e1 : ∀ a, ip (Y ψ fun y => m a y + sw (m a) y) (Y ψ (tp (e a) (e a))) = 2 * ip (Y ψ (m a)) (Y ψ (tp (e a) (e a))) := fun a => by
    --> a : ℕ
    --> ⊢ ip (Y ψ fun y => m a y + sw (m a) y) (Y ψ (tp (e a) (e a))) = 2 * ip (Y ψ (m a)) (Y ψ (tp (e a) (e a)))
    rw [Y_add r (hm a) (sw_d (hm a)) (br a), ← S.gsw (m a), sw_tp]; /-> ⊢ ip (Y ψ (sw (m a))) (Y ψ (tp (e a) (e a))) + ip (Y ψ (sw (m a))) (Y ψ (tp (e a) (e a))) = 2 * ip (Y ψ (sw (m a))) (Y ψ (tp (e a) (e a))) -/ ring
  have e2 := fun a => congrArg (fun f => ip (Y ψ f) (Y ψ (tp (e a) (e a)))) (funext (eq a))
  --> e2 : ∀ (a : ℕ), ip (Y ψ fun x => s a x + 1 / 2 * φ a x) (Y ψ (tp (e a) (e a))) = ip (Y ψ fun x => m a x + es M e (d a) x) (Y ψ (tp (e a) (e a)))
  simp only [Y_add r (T.sd _) ((hφ _).const_mul _).decays₂ (br _), Y_add r (hm _) (es_r er (hd _)).decays₂ (br _), Y_mul, Y_es r (br _) er (hd _)] at e2
  --> e2 : ∀ (a : ℕ), ip (Y ψ (s a)) (Y ψ (tp (e a) (e a))) + 1 / 2 * ip (Y ψ (φ a)) (Y ψ (tp (e a) (e a))) = ip (Y ψ (m a)) (Y ψ (tp (e a) (e a))) + ∑ p ∈ range M, ip (Y ψ (tp (e p) (d a p))) (Y ψ (tp (e a) (e a)))
  have e3 : ∀ a, ∑ p ∈ range M, ∑ q ∈ range M, ip (tp (e p) (e q)) (fun y => m a y + sw (m a) y) * GA e ψ p q a a = 2 * ∑ p ∈ range M, ∑ q ∈ range M, ip (tp (e p) (e q)) (m a) * GA e ψ p q a a := fun a => by
    --> a : ℕ
    --> ⊢ ∑ p ∈ range M, ∑ q ∈ range M, (ip (tp (e p) (e q)) fun y => m a y + sw (m a) y) * GA e ψ p q a a = 2 * ∑ p ∈ range M, ∑ q ∈ range M, ip (tp (e p) (e q)) (m a) * GA e ψ p q a a
    ips; simp only [add_mul, sum_add_distrib, two_mul]; congr 1; rw [sum_comm]; sr; /-> x✝² : x✝³ ∈ range M;  x✝ : x✝¹ ∈ range M  ⊢ ip (tp (e x✝¹) (e x✝³)) (sw (m a)) * GA e ψ x✝¹ x✝³ a a = ip (tp (e x✝³) (e x✝¹)) (m a) * GA e ψ x✝³ x✝¹ a a -/ rw [← ip_sw, sw_sw, sw_tp, S.GA_S]
  simp only [← Y.eq_1, PP, sum_product, ww, e1, ← GA.eq_1, e3] at A B C
  --> A : ∑ x ∈ range 2, (4 * ip (Y ψ (s x)) (Y ψ (tp (e x) (e x))) - 2 * ip (s x) (t x) * GA e ψ x x x x) - 8 * K * hol e ψ ≤ h1 v ψ - d2 M F (g1 e ψ)
  --> B : 0 ≤ l * (ip ψ ψ - ∑ x ∈ range M, ∑ x_1 ∈ range M, GA e ψ x x_1 x x_1) + ∑ x ∈ range 2, (2 * (2 * ip (Y ψ (m x)) (Y ψ (tp (e x) (e x))) - 2 * ∑ p ∈ range M, ∑ q ∈ range M, ip (tp (e p) (e q)) (m x) * GA e ψ p q x x) + cR x ^ 2 / l * (GA e ψ x x x x + hol e ψ))
  --> C : 0 ≤ ∑ x ∈ range M, (Λ x * (g1 e ψ x x - ∑ x_1 ∈ range M, GA e ψ x x_1 x x_1) + ∑ x_1 ∈ range 2, (2 * (… - ∑ x_2 ∈ range M, ip (e x_2) (d x_1 x) * GA e ψ x x_2 x_1 x_1) + cd x_1 x / Λ x * (GA e ψ x_1 x_1 x_1 x_1 + hol e ψ)))
  simp only [sum_range_succ _ 1, sum_range_one, d2, sum_add_distrib, ← mul_sum, sum_sub_distrib, ← sum_mul, add_mul] at A B C ⊢
  --> A : 4 * ip (Y ψ (s 0)) (Y ψ (tp (e 0) (e 0))) - 2 * ip (s 0) (t 0) * GA e ψ 0 0 0 0 + (4 * ip (Y ψ (s 1)) (Y ψ (tp (e 1) (e 1))) - 2 * ip (s 1) (t 1) * GA e ψ 1 1 1 1) - 8 * K * hol e ψ ≤ h1 v ψ - ∑ p ∈ range M, ∑ q ∈ range M, F p q * g1 e ψ p q
  --> B : 0 ≤ … + (2 * (2 * ip (Y ψ (m 0)) (Y ψ (tp (e 0) (e 0))) - 2 * ∑ p ∈ range M, ∑ q ∈ range M, ip (tp (e p) (e q)) (m 0) * GA e ψ p q 0 0) + cR 0 ^ 2 / l * (GA e ψ 0 0 0 0 + hol e ψ) + (2 * (2 * ip (Y ψ (m 1)) (Y ψ (tp (e 1) (e 1))) - 2 * ∑ p ∈ range M, ∑ q ∈ range M, ip (tp (e p) (e q)) (m 1) * GA e ψ p q 1 1) + cR 1 ^ 2 / l * (GA e ψ 1 1 1 1 + hol e ψ)))
  --> ⊢ (long)
  have k := fun a ha => mul_le_mul_of_nonneg_right (hκ a ha).1 (show 0 ≤ GA e ψ a a a a from ip_nn _)
  --> k : ∀ a < 2, ip (s a) (t a) * GA e ψ a a a a ≤ κ a * GA e ψ a a a a  ⊢ (long)
  linarith [e2 0, e2 1, k 0 (by simp), k 1 (by simp)]
end L
end
end

-- Module One
def One.Facts : Prop :=
  ((Numerics.«nP» ≤ Numerics.«nB») ∧ (Numerics.«nM» ≤ Numerics.«nE»)) ∧
  (Numerics.psd (14 : ℕ) fun «i» «j» : ℕ => (((-(Numerics.«QQ» ((0 : ℕ) + «i») ((0 : ℕ) + «j»))) - (Numerics.«Ag» (0 : ℕ) «i» «j»)) - (if («i» = «j») then (0.001 : ℝ) else (0 : ℝ)))) ∧
  (Numerics.psd (5 … (the rest restates the numerics in Lean)
section
noncomputable section
namespace L
open QM Finset Numerics
def ep (p : ℕ) := lc (range nB) (Ep p) xx
def ph (p : ℕ) := lc (range nB) (Ph p) xx
@[fun_prop] theorem ep_r (p) : Rapid (ep p) := lc_r xx_r
theorem ep_d (p) : Decays₂ (ep p) := (ep_r p).decays₂
theorem ph_t (p) : Trial (ph p) := lc_t xx_t
def wx (C : ℕ) (I : ℕ × ℕ) := wa I.1 C (xa I.2) (xP I.2)
theorem wx_d (C I) : Decays₂ (wx C I) := wa_d (xa_p _) _ _ _
def dC (C r : ℕ) := lc (range 3 ×ˢ range nB) (fun I => dco C r I.1 I.2) (wx C)
@[fun_prop] theorem dC_d (C r) : Decays₂ (dC C r) := lc_d (wx_d C)
def DD (r : ℕ) (x : Space) := dC 0 r x + dC 1 r x
@[fun_prop] theorem DD_d (r) : Decays₂ (DD r) := (dC_d _ _).add (dC_d _ _)
theorem GD_eq (C k i r) : ip (wx C (k,i)) (dC C r) = GD C k i r := by
  rw [dC, ip_lc' (wx_d C) (wx_d _ _), sum_product, GD]; sr; unfold Gr0; split
  --> x✝² : x✝³ ∈ range 3;  x✝ : x✝¹ ∈ range nB;  h✝ : x✝¹ ≤ i
  --> ⊢ dco C r (x✝³, x✝¹).1 (x✝³, x✝¹).2 * ip (wx C (k, i)) (wx C (x✝³, x✝¹)) = dco C r x✝³ x✝¹ * el1 k x✝³ C (xa i) (prim i 1) (prim i 2) (prim i 3) (xa x✝¹) (prim x✝¹ 1) (prim x✝¹ 2) (prim x✝¹ 3)
  · congr 1; /-> ⊢ ip (wx C (k, i)) (wx C (x✝³, x✝¹)) = … -/ exact el1_eq (xa_p _) (xa_p _) ..
  --> x✝² : x✝³ ∈ range 3;  x✝ : x✝¹ ∈ range nB;  h✝ : ¬x✝¹ ≤ i
  --> ⊢ dco C r (x✝³, x✝¹).1 (x✝³, x✝¹).2 * ip (wx C (k, i)) (wx C (x✝³, x✝¹)) = dco C r x✝³ x✝¹ * if i ≤ x✝¹ then el1 x✝³ k C (xa x✝¹) (prim x✝¹ 1) (prim x✝¹ 2) (prim x✝¹ 3) (xa i) (prim i 1) (prim i 2) (prim i 3) else 0
  · rw [if_pos (by omega), ip_comm]; congr 1; /-> ⊢ ip (wx C (x✝³, x✝¹)) (wx C (k, i)) = … -/ exact el1_eq (xa_p _) (xa_p _) ..
theorem xD (c r) : ip (DD r) (lc (range nB) c xx) = ∑ i ∈ range nB, c i * (GD 0 0 i r + GD 1 0 i r) := by
  rw [ip_comm, ip_lc xx_d (DD_d r)]; sr; simp only [← GD_eq, wx, wa0]; congr 1; /-> x✝ : x✝¹ ∈ range nB  ⊢ ip (xx x✝¹) (DD r) = ip (ga (xa x✝¹) (xP x✝¹)) (dC 0 r) + ip (ga (xa x✝¹) (xP x✝¹)) (dC 1 r) -/ exact ip_add' (dC_d _ _) (dC_d _ _) (xx_d _)
theorem xE (c q) : ip (lc (range nB) c xx) (ep q) = ∑ i ∈ range nB, c i * SE i q := by rw [ep, ip_ll xx_d xx_d]; simp only [ovx_eq]; /-> ⊢ ∑ x ∈ range nB, c x * ∑ x_1 ∈ range nB, Ep q x_1 * ovx x x_1 = ∑ i ∈ range nB, c i * SE i q -/ rfl
theorem OE_eq (r q) : ip (ep q) (ph r) = OE r q := by rw [ip_comm]; /-> ⊢ ip (ph r) (ep q) = OE r q -/ exact xE _ _
theorem ip_quad {f g : ℕ → Space → ℝ} (hf : ∀ i, Decays₂ (f i)) (hg : ∀ i, Decays₂ (g i)) (n c) : ip (lc (range n) c f) (lc (range n) c g) = quad n (fun i j => ip (f i) (g j)) c := by
  simp only [ip_ll hf hg, quad, mul_sum]; sr; /-> x✝² : x✝³ ∈ range n;  x✝ : x✝¹ ∈ range n  ⊢ c x✝³ * (c x✝¹ * ip (f x✝³) (g x✝¹)) = c x✝³ * ip (f x✝³) (g x✝¹) * c x✝¹ -/ ring
theorem Gd_le (o n c) : ip (lc (range n) c fun i => DD (o+i)) (lc (range n) c fun i => DD (o+i)) ≤ quad n (fun i j => Gd (o+i) (o+j)) c := by
  have e : ∀ r s, Gd r s = 2 * (ip (dC 0 r) (dC 0 s) + ip (dC 1 r) (dC 1 s)) := fun r s => by
    --> r s : ℕ  ⊢ Gd r s = 2 * (ip (dC 0 r) (dC 0 s) + ip (dC 1 r) (dC 1 s))
    rw [Gd, sum_range_succ _ 1, sum_range_one, dC.eq_1 0 r, dC.eq_1 1 r, ip_lc (wx_d _) (dC_d _ _), ip_lc (wx_d _) (dC_d _ _)]; /-> ⊢ 2 * (∑ k ∈ range 3, ∑ i ∈ range nB, dco 0 r k i * GD 0 k i s + ∑ k ∈ range 3, ∑ i ∈ range nB, dco 1 r k i * GD 1 k i s) = 2 * (∑ i ∈ range 3 ×ˢ range nB, dco 0 r i.1 i.2 * ip (wx 0 i) (dC 0 s) + ∑ i ∈ range 3 ×ˢ range nB, dco 1 r i.1 i.2 * ip (wx 1 i) (dC 1 s)) -/ simp only [sum_product, GD_eq]
  simp only [e, quad_mul, quad_add]
  --> ⊢ … ≤ 2 * (quad n (fun i j => ip (dC 0 (o + i)) (dC 0 (o + j))) c + quad n (fun i j => ip (dC 1 (o + i)) (dC 1 (o + j))) c)
  rw [← ip_quad (fun _ => dC_d _ _) (fun _ => dC_d _ _), ← ip_quad (fun _ => dC_d _ _) (fun _ => dC_d _ _),
    show lc (range n) c (fun i => DD (o+i)) = fun x => lc (range n) c (fun i => dC 0 (o+i)) x + lc (range n) c (fun i => dC 1 (o+i)) x by ext; /-> x✝ : Space  ⊢ lc (range n) c (fun i => DD (o + i)) x✝ = lc (range n) c (fun i => dC 0 (o + i)) x✝ + lc (range n) c (fun i => dC 1 (o + i)) x✝ -/ simp only [lc, DD, mul_add, sum_add_distrib]]
  --> ⊢ (ip (fun x => lc (range n) c (fun i => dC 0 (o + i)) x + lc (range n) c (fun i => dC 1 (o + i)) x) fun x => lc (range n) c (fun i => dC 0 (o + i)) x + lc (range n) c (fun i => dC 1 (o + i)) x) ≤ 2 * (ip (lc (range n) c fun x => dC 0 (o + x)) (lc (range n) c fun x => dC 0 (o + x)) + ip (lc (range n) c fun x => dC 1 (o + x)) (lc (range n) c fun x => dC 1 (o + x)))
  have := ip_nn fun x => lc (range n) c (fun i => dC 0 (o+i)) x - lc (range n) c (fun i => dC 1 (o+i)) x
  --> this : 0 ≤ ip (fun x => lc (range n) c (fun i => dC 0 (o + i)) x - lc (range n) c (fun i => dC 1 (o + i)) x) fun x => lc (range n) c (fun i => dC 0 (o + i)) x - lc (range n) c (fun i => dC 1 (o + i)) x
  ips at this ⊢; /-> this : 0 ≤ ip (lc (range n) c fun i => dC 0 (o + i)) (lc (range n) c fun i => dC 0 (o + i)) - ip (lc (range n) c fun i => dC 1 (o + i)) (lc (range n) c fun i => dC 0 (o + i)) - (ip (lc (range n) c fun i => dC 0 (o + i)) (lc (range n) c fun i => dC 1 (o + i)) - ip (lc (range n) c fun i => dC 1 (o + i)) (lc (range n) c fun i => dC 1 (o + i)))  ⊢ (long) -/ linarith
theorem lc_green {a : ℕ → ℝ} (ha : ∀ i, 0 < a i) (P : ℕ → Space) (s c) {v f} (hv : Weight₂ v) (hf : Trial f) :
    form₁ v (lc s c fun i => ga (a i) (P i)) f = ip (lc s c fun i x => wa 1 0 (a i) (P i) x + v x * ga (a i) (P i) x) f := by
  rw [ip_lc (fun i => (wa_d (ha i) _ _ _).add (hv.mul_rapid (ga_t (ha i) _).rapid)) hf.rapid.decays₂]
  --> ⊢ … = ∑ i ∈ s, c i * ip (fun x => …) f
  refine (form₁_sum hv.weight s c (fun i _ => ga_t (ha i) _) hf).trans ?_
  --> ⊢ ∑ i ∈ s, c i * form₁ v (ga (a i) (P i)) f = …
  simp only [ga_green (ha _) _ hv hf]
theorem row_eq (r) {f} (hf : Trial f) : form₁ (pot (rM r) (rA r) (rB r)) (ph r) f = ip (DD r) f + ∑ q ∈ range nE, Z1 r q * ip (ep q) f := by
  refine (lc_green xa_p xP _ _ (pot_w _ _ _) hf).trans ?_
  --> ⊢ ip (lc (range nB) (Ph r) fun i x => wa 1 0 (xa i) (xP i) x + pot (rM r) (rA r) (rB r) x * ga (xa i) (xP i) x) f = …
  rw [← ip_lc ep_d hf.rapid.decays₂, ← ip_add (DD_d r) (lc_d ep_d) hf.rapid.decays₂]
  --> ⊢ … = ip (fun x => DD r x + lc (range nE) (Z1 r) ep x) f
  congr 1; ext x; unfold ep; rw [lc_lc]
  --> x : Space
  --> ⊢ lc (range nB) (Ph r) (fun i x => …) x = DD r x + lc (range nB) (fun j => ∑ i ∈ range nE, Z1 r i * Ep i j) xx x
  simp only [DD, dC, lc, sum_product, sum_range_succ _ 2, sum_range_succ _ 1, sum_range_one, ← sum_add_distrib]; sr
  --> x✝ : x✝¹ ∈ range nB
  --> ⊢ Ph r x✝¹ * (wa 1 0 (xa x✝¹) (xP x✝¹) x + pot (rM r) (rA r) (rB r) x * ga (xa x✝¹) (xP x✝¹) x) = dco 0 r 0 x✝¹ * wx 0 (0, x✝¹) x + dco 0 r 1 x✝¹ * wx 0 (1, x✝¹) x + dco 0 r 2 x✝¹ * wx 0 (2, x✝¹) x + (dco 1 r 0 x✝¹ * wx 1 (0, x✝¹) x + dco 1 r 1 x✝¹ * wx 1 (1, x✝¹) x + dco 1 r 2 x✝¹ * wx 1 (2, x✝¹) x) + (∑ i ∈ range nE, Z1 r i * Ep i x✝¹) * xx x✝¹ x
  simp [dco, wx, wa, W, pot, xx]; ring
theorem QQ_eq (r s) : form₁ (pot (rM r) (rA r) (rB r)) (ph r) (ph s) = QQ r s := by
  rw [row_eq r (ph_t s)]; simp only [OE_eq]; rw [ph, xD]; /-> ⊢ ∑ i ∈ range nB, Ph s i * (GD 0 0 i r + GD 1 0 i r) + ∑ x ∈ range nE, Z1 r x * OE s x = QQ r s -/ rfl
theorem pot_e (m a b) {f} (hf : Trial f) : form₁ (pot m a b) f f = (∫ x, gradSq f x) / 2 + m * ip f f - a * (∫ x, 1 / ‖x - nu 0‖ * f x^2) - b * ∫ x, 1 / ‖x - nu 1‖ * f x^2 := by
  have : ∀ x, pot m a b x * f x^2 = m * f x^2 - a * (1 / ‖x - nu 0‖ * f x^2) - b * (1 / ‖x - nu 1‖ * f x^2) := fun x => by unfold pot; /-> x : Space  ⊢ (m - a / ‖x - nu 0‖ - b / ‖x - nu 1‖) * f x ^ 2 = m * f x ^ 2 - a * (1 / ‖x - nu 0‖ * f x ^ 2) - b * (1 / ‖x - nu 1‖ * f x ^ 2) -/ ring
  rw [form₁_self (pot_w _ _ _).weight hf]; simp only [this]; isplit; rw [ip_sq]; /-> ⊢ (∫ (x : Space), gradSq f x) / 2 + ((m * ip f f - a * ∫ (a : Space), 1 / ‖a - nu 0‖ * f a ^ 2) - b * ∫ (a : Space), 1 / ‖a - nu 1‖ * f a ^ 2) = (… - a * ∫ (a : Space), 1 / ‖a - nu 0‖ * f a ^ 2) - b * ∫ (a : Space), 1 / ‖a - nu 1‖ * f a ^ 2 -/ ring
theorem hyd {a b Z : ℝ} (hZ : 0 < Z) (c : Space) (n k : ℕ) (hk : (hydrogenShells n).card ≤ k) (hb : bohrLevel Z n = -3.78125) (hp : pot 0 a b = fun x => -Z / ‖x - c‖) :
    IndexLE Trial (fun f => form₁ (pot 3.78125 a b) f f) (0+k) := by
  rw [zero_add]
  --> ⊢ IndexLE Trial (fun f => form₁ (pot 3.78125 a b) f f) k
  refine (fewBelow_trial (ρ := -3.78125) (pot_w 0 a b).weight ((isL2Form_form₁ (pot_w 0 a b).weight).test.fewBelow (hydrogenShells n) (fun q x => hydrogenState Z q (x - c))
    (fun q hq => ((trial_hydrogenState hZ hq).comp (Proper.id.sub_const c)).memLp) hk fun f hf z => ?_)).mono fun f hf => ⟨hf, ?_⟩
  --> f : Space → ℝ;  hf : Test f
  --> z : ∀ a ∈ hydrogenShells n, ∫ (x : Space), hydrogenState Z a (x - c) * f x = 0
  --> ⊢ -3.78125 * ∫ (x : Space), f x ^ 2 ≤ form₁ (pot 0 a b) f f
  · have := hydrogen_shells hZ c n hf
    --> this : (bohrLevel Z n * ∫ (x : Space), f x ^ 2) - ∑ q ∈ hydrogenShells n, (bohrLevel Z n - bohrLevel Z (q.2.2 + q.1)) * (∫ (x : Space), hydrogenState Z q (x - c) * f x) ^ 2 ≤ form₁ (fun x => -Z / ‖x - c‖) f f
    rwa [sum_eq_zero fun q hq => by simp [z q hq], sub_zero, hb, ← hp] at this
  --> f : Space → ℝ;  hf : Trial f
  --> ⊢ 0 ≤ form₁ (pot 0 a b) f f - -3.78125 * ∫ (x : Space), f x ^ 2 → 0 ≤ form₁ (pot 3.78125 a b) f f
  · rw [pot_e _ _ _ hf, pot_e _ _ _ hf, ip_sq]; intro h; /-> h : 0 ≤ (((∫ (x : Space), gradSq f x) / 2 + 0 * ip f f - a * ∫ (x : Space), 1 / ‖x - nu 0‖ * f x ^ 2) - b * ∫ (x : Space), 1 / ‖x - nu 1‖ * f x ^ 2) - -3.78125 * ip f f  ⊢ 0 ≤ ((∫ (x : Space), gradSq f x) / 2 + 3.78125 * ip f f - a * ∫ (x : Space), 1 / ‖x - nu 0‖ * f x ^ 2) - b * ∫ (x : Space), 1 / ‖x - nu 1‖ * f x ^ 2 -/ linarith
theorem atom {a b : ℝ} {o n : ℕ} (I : IndexLE Trial (fun f => form₁ (pot 3.78125 a b) f f) (0+n)) (hp : ∀ i < n, pot 3.78125 a b = pot (rM (o+i)) (rA (o+i)) (rB (o+i)))
    (h : psd n fun i j => -QQ (o+i) (o+j) - Ag o i j - if i = j then 0.001 else 0) {f} (hf : Trial f) :
    0 ≤ form₁ (pot 3.78125 a b) f f + (3/160 * ip f f + 150 * ∑ q ∈ range nE, ip (ep q) f ^ 2) := by
  refine indexLE_zero.1 ((isL2Form_form₁ (pot_w _ _ _).weight).toIsForm.goerisch I (u := fun i => ph (o+i)) (fun _ _ => ph_t _) (G := Ag o) (ε := 0.001)
    (r := fun f => 3/160 * ip f f + 150 * ∑ q ∈ range nE, ip (ep q) f ^ 2) (by norm_num) (by simp [ip]) (fun f hf c => ?_) (psd_congr h fun i hi j _ => by rw [hp i hi, QQ_eq])) f hf
  --> hf✝ : Trial f✝;  c : ℕ → ℝ
  --> ⊢ 2 * ∑ i ∈ range n, c i * form₁ (pot 3.78125 a b) (ph (o + i)) f - quad n (Ag o) c ≤ 3 / 160 * ip f f + …
  rw [sum_congr rfl fun i hi => by rw [hp i (mem_range.1 hi), row_eq _ hf]]
  --> ⊢ 2 * ∑ i ∈ range n, c i * (ip (DD (o + i)) f + ∑ q ∈ range nE, Z1 (o + i) q * ip (ep q) f) - quad n (Ag o) c ≤ …
  unfold Ag
  --> ⊢ … - quad n (fun i j => 160 / 3 * Gd (o + i) (o + j) + 1 / 150 * ∑ q ∈ range nE, Z1 (o + i) q * Z1 (o + j) q) c ≤ …
  simp only [quad_add, quad_mul, quad_sum, quad_outer, mul_add, sum_add_distrib]
  --> ⊢ 2 * ∑ x ∈ range n, c x * ip (DD (o + x)) f + 2 * ∑ x ∈ range n, c x * ∑ q ∈ range nE, Z1 (o + x) q * ip (ep q) f - (160 / 3 * quad n (fun i j => Gd (o + i) (o + j)) c + 1 / 150 * ∑ x ∈ range nE, (∑ i ∈ range n, Z1 (o + i) x * c i) * ∑ i ∈ range n, Z1 (o + i) x * c i) ≤ …
  have d := hf.rapid.decays₂
  --> d : Decays₂ f
  rw [← ip_lc (fun i => DD_d (o+i)) d]
  --> ⊢ 2 * ip (lc (range n) c fun i => DD (o + i)) f + … - … ≤ …
  have a1 := ip_am (lc_d (s := range n) (c := c) fun i => DD_d (o+i)) d (a := 160/3) (by norm_num)
  --> a1 : 2 * |ip (lc (range n) c fun i => DD (o + i)) f| ≤ 160 / 3 * ip (lc (range n) c fun i => DD (o + i)) (lc (range n) c fun i => DD (o + i)) + ip f f / (160 / 3)
  have a2 := Gd_le o n c
  --> a2 : ip (lc (range n) c fun i => DD (o + i)) (lc (range n) c fun i => DD (o + i)) ≤ quad n (fun i j => Gd (o + i) (o + j)) c
  have a3 : ∑ i ∈ range n, c i * ∑ q ∈ range nE, Z1 (o+i) q * ip (ep q) f = ∑ q ∈ range nE, (∑ i ∈ range n, Z1 (o+i) q * c i) * ip (ep q) f := by
    simp only [mul_sum, sum_mul]; rw [sum_comm]; sr; /-> x✝² : x✝³ ∈ range nE;  x✝ : x✝¹ ∈ range n  ⊢ c x✝¹ * (Z1 (o + x✝¹) x✝³ * ip (ep x✝³) f) = Z1 (o + x✝¹) x✝³ * c x✝¹ * ip (ep x✝³) f -/ ring
  have a4 := sum_le_sum (s := range nE) fun q _ => (show ∀ x y : ℝ, 2 * (x*y) ≤ 1/150 * (x*x) + 150 * y^2 from fun x y => by linarith [sq_nonneg (x-150*y)]) (∑ i ∈ range n, Z1 (o+i) q * c i) (ip (ep q) f)
  --> a4 : ∑ i ∈ range nE, 2 * ((∑ i_1 ∈ range n, Z1 (o + i_1) i * c i_1) * ip (ep i) f) ≤ ∑ i ∈ range nE, (1 / 150 * ((∑ i_1 ∈ range n, Z1 (o + i_1) i * c i_1) * ∑ i_1 ∈ range n, Z1 (o + i_1) i * c i_1) + 150 * ip (ep i) f ^ 2)
  simp only [sum_add_distrib, ← mul_sum] at a4
  --> a4 : 2 * ∑ i ∈ range nE, … * ip (ep i) f ≤ 1 / 150 * ∑ i ∈ range nE, … * … + 150 * ∑ i ∈ range nE, ip (ep i) f ^ 2
  linarith [le_abs_self (ip (lc (range n) c fun i => DD (o+i)) f)]
theorem sum_lt {m n : ℕ} (h : m ≤ n) (f : ℕ → ℝ) : ∑ i ∈ range n, (if i < m then f i else 0) = ∑ i ∈ range m, f i := by
  rw [← sum_filter]; congr 1; ext; simp; omega
theorem one_pos' (h : One.Facts) (f) (hf : Trial f) : 0 ≤ kk nM ee FF (pot 4 7 3) f f := by
  obtain ⟨⟨l1, l2⟩, p1, p2, p3, -⟩ := h
  --> l1 : nP ≤ nB;  l2 : nM ≤ nE
  --> p1 : psd 14 fun i j => -QQ (0 + i) (0 + j) - Ag 0 i j - if i = j then 1e-3 else 0
  --> p2 : psd 5 fun i j => -QQ (14 + i) (14 + j) - Ag 14 i j - if i = j then 1e-3 else 0
  --> p3 : psd nE fun p q => (2 * (Z1 (19 + p) q + 150 * OE (19 + p) q) + 2 * DE p q - (QQ (19 + p) (19 + q) + 150 * ∑ t ∈ range nE, OE (19 + p) t * OE (19 + q) t) - 5 * Gd (19 + p) (19 + q) - 0.2 * EE p q - if p = q then 149.6 else 0) - if p < nM ∧ q < nM then FF p q else 0
  have i1 := hyd (a := 11) (b := 0) (Z := 11) (by norm_num) (nu 0) 3 14 (by decide +kernel) (by norm_num [bohrLevel]) (by ext; /-> x✝ : Space  ⊢ pot 0 11 0 x✝ = -11 / ‖x✝ - nu 0‖ -/ simp [pot, neg_div])
  --> i1 : IndexLE Trial (fun f => form₁ (pot 3.78125 11 0) f f) (0 + 14)
  have i2 := hyd (a := 0) (b := 8.25) (Z := 8.25) (by norm_num) (nu 1) 2 5 (by decide +kernel) (by norm_num [bohrLevel]) (by ext; /-> x✝ : Space  ⊢ pot 0 0 8.25 x✝ = -8.25 / ‖x✝ - nu 1‖ -/ simp [pot, neg_div])
  --> i2 : IndexLE Trial (fun f => form₁ (pot 3.78125 0 8.25) f f) (0 + 5)
  have ke : ∀ f g, kk nE ep (fun p q => if p = q then -150 else 0) (pot 3.8 7 3) f g = form₁ (pot 3.8 7 3) f g + 150 * ∑ q ∈ range nE, ip (ep q) f * ip (ep q) g := fun f g => by
    --> hf : Trial f✝;  g : Space → ℝ
    --> ⊢ kk nE ep (fun p q => if p = q then -150 else 0) (pot 3.8 7 3) f g = form₁ (pot 3.8 7 3) f g + 150 * ∑ q ∈ range nE, ip (ep q) f * ip (ep q) g
    simp +contextual [kk, Fq, mul_sum, -mem_range]
  obtain ⟨a, ha⟩ : ∃ a : ℕ → ℝ, ∀ p, ip (ep p) f = a p := ⟨_, fun _ => rfl⟩
  have P := (kk_form (M := nE) (F := fun p q => if p = q then -150 else 0) ep_r (pot_w 3.8 7 3).weight (by simp [eq_comm])).projection (fun f hf => by
    --> hf✝ : Trial f✝;  ha : ∀ (p : ℕ), ip (ep p) f✝ = a p
    --> ⊢ 0 ≤ kk nE ep (fun p q => if p = q then -150 else 0) (pot 3.8 7 3) f f
    have a := atom i1 (fun i hi => by simp [rM, rA, rB, hi, show i < 19 by omega]) p1 hf
    --> ha : ∀ (p : ℕ), ip (ep p) f✝ = a✝ p
    --> a : 0 ≤ form₁ (pot 3.78125 11 0) f f + (3 / 160 * ip f f + 150 * ∑ q ∈ range nE, ip (ep q) f ^ 2)
    have b := atom i2 (fun i hi => by simp [rM, rA, rB, show 14 + i < 19 by omega]) p2 hf
    --> b : 0 ≤ form₁ (pot 3.78125 0 8.25) f f + (3 / 160 * ip f f + 150 * ∑ q ∈ range nE, ip (ep q) f ^ 2)
    rw [ke]; rw [pot_e _ _ _ hf] at a b ⊢; simp only [sq] at a b ⊢; linarith) (n := nE) (u := fun i => ph (19+i)) (fun _ _ => ph_t _) hf a
  --> P : 2 * ∑ i ∈ range nE, a i * kk nE ep (fun p q => if p = q then -150 else 0) (pot 3.8 7 3) (ph (19 + i)) f - quad nE (fun i j => kk nE ep (fun p q => if p = q then -150 else 0) (pot 3.8 7 3) (ph (19 + i)) (ph (19 + j))) a ≤ kk nE ep (fun p q => if p = q then -150 else 0) (pot 3.8 7 3) f f
  have hp : ∀ i g, form₁ (pot 3.8 7 3) (ph (19+i)) g = form₁ (pot (rM (19+i)) (rA (19+i)) (rB (19+i))) (ph (19+i)) g := fun i g => by simp [rM, rA, rB, show ¬ 19 + i < 14 by omega]
  simp only [ke, hp, QQ_eq, row_eq _ hf, OE_eq, ha] at P
  --> P : 2 * ∑ x ∈ range nE, a x * (ip (DD (19 + x)) f + ∑ x_1 ∈ range nE, Z1 (19 + x) x_1 * a x_1 + 150 * ∑ x_1 ∈ range nE, OE (19 + x) x_1 * a x_1) - quad nE (fun i j => QQ (19 + i) (19 + j) + 150 * ∑ x ∈ range nE, OE (19 + i) x * OE (19 + j) x) a ≤ form₁ (pot 3.8 7 3) f f + 150 * ∑ x ∈ range nE, a x * a x
  have d := hf.rapid.decays₂
  --> d : Decays₂ f
  have e1 : ∑ i ∈ range nE, a i * (ip (DD (19+i)) f + ∑ q ∈ range nE, Z1 (19+i) q * a q + 150 * ∑ q ∈ range nE, OE (19+i) q * a q) =
      ip (lc (range nE) a fun i => DD (19+i)) f + quad nE (fun p q => Z1 (19+p) q + 150 * OE (19+p) q) a := by
    rw [ip_lc (fun _ => DD_d _) d]; simp only [quad, add_assoc, mul_sum, ← sum_add_distrib, mul_add]; sr; congr 1; sr; /-> x✝³ : ℕ;  x✝² : x✝³ ∈ range nE;  x✝¹ : ℕ;  x✝ : x✝¹ ∈ range nE  ⊢ a x✝³ * (Z1 (19 + x✝³) x✝¹ * a x✝¹) + a x✝³ * (150 * (OE (19 + x✝³) x✝¹ * a x✝¹)) = (a x✝³ * Z1 (19 + x✝³) x✝¹ + a x✝³ * (150 * OE (19 + x✝³) x✝¹)) * a x✝¹ -/ ring
  have Dd := lc_d (s := range nE) (c := a) fun i => DD_d (19+i)
  --> Dd : Decays₂ (lc (range nE) a fun i => DD (19 + i))
  have Ed := lc_d (s := range nE) (c := a) ep_d
  --> Ed : Decays₂ (lc (range nE) a ep)
  have a1 := ip_am Dd (d.sub Ed) (a := 5) (by norm_num)
  --> a1 : 2 * |ip (lc (range nE) a fun i => DD (19 + i)) fun x => f x - lc (range nE) a ep x| ≤ 5 * ip (lc (range nE) a fun i => DD (19 + i)) (lc (range nE) a fun i => DD (19 + i)) + (ip (fun x => f x - lc (range nE) a ep x) fun x => f x - lc (range nE) a ep x) / 5
  have a0 := neg_abs_le (ip (lc (range nE) a fun i => DD (19+i)) fun x => f x - lc (range nE) a ep x)
  --> a0 : -|ip (lc (range nE) a fun i => DD (19 + i)) fun x => f x - lc (range nE) a ep x| ≤ ip (lc (range nE) a fun i => DD (19 + i)) fun x => f x - lc (range nE) a ep x
  have a2 := Gd_le 19 nE a
  --> a2 : ip (lc (range nE) a fun i => DD (19 + i)) (lc (range nE) a fun i => DD (19 + i)) ≤ quad nE (fun i j => Gd (19 + i) (19 + j)) a
  ips at a0 a1
  --> a0 : -|ip … f - ip … (lc (range nE) a ep)| ≤ ip (lc (range nE) a fun i => DD (19 + i)) f - ip (lc (range nE) a fun i => DD (19 + i)) (lc (range nE) a ep)
  --> a1 : 2 * |ip … f - ip … (lc (range nE) a ep)| ≤ 5 * ip … (lc (range nE) a fun i => DD (19 + i)) + (ip f f - ip (lc (range nE) a ep) f - (ip f (lc (range nE) a ep) - ip (lc (range nE) a ep) (lc (range nE) a ep))) / 5
  have e2 : ip (lc (range nE) a fun i => DD (19+i)) (lc (range nE) a ep) = quad nE (fun p q => DE p q) a := by rw [ip_quad (fun _ => DD_d _) ep_d]; congr 1; ext p q; /-> p q : ℕ  ⊢ ip (DD (19 + p)) (ep q) = DE p q -/ exact xD _ _
  have e3 : ip (lc (range nE) a ep) (lc (range nE) a ep) = quad nE (fun p q => EE p q) a := by rw [ip_quad ep_d ep_d]; congr 1; ext p q; /-> p q : ℕ  ⊢ ip (ep p) (ep q) = EE p q -/ exact xE _ _
  have e4 := ip_lc (s := range nE) (c := a) ep_d d
  --> e4 : ip (lc (range nE) a ep) f = ∑ i ∈ range nE, a i * ip (ep i) f
  simp only [ha] at e4
  --> e4 : ip (lc (range nE) a ep) f = ∑ x ∈ range nE, a x * a x
  have e5 : quad nE (fun p q => if p < nM ∧ q < nM then FF p q else 0) a = Fq nM ee FF f f := by
    have k : ∀ p ∈ range nM, ip (ee p) f = a p := fun p hp => by
      --> p : ℕ;  hp : p ∈ range nM  ⊢ ip (ee p) f = a p
      rw [← ha]; congr 1; ext x; /-> x : Space  ⊢ ee p x = ep p x -/ simp only [ep, ee, lc, Ep, mem_range.1 hp, if_true, ite_mul, zero_mul, sum_lt l1]
    simp only [quad, ite_and, mul_ite, ite_mul, mul_zero, zero_mul, sum_ite_irrel, sum_const_zero, sum_lt l2, Fq]; sr; rw [k, k]; ring; /-> x✝³ : ℕ;  x✝² : x✝³ ∈ range nM;  x✝¹ : ℕ;  x✝ : x✝¹ ∈ range nM  ⊢ x✝³ ∈ range nM -/ all_goals assumption
  have q : 0 ≤ quad nE _ a := p3 a
  --> q : 0 ≤ quad nE (fun p q => (2 * (Z1 (19 + p) q + 150 * OE (19 + p) q) + 2 * DE p q - (QQ (19 + p) (19 + q) + 150 * ∑ t ∈ range nE, OE (19 + p) t * OE (19 + q) t) - 5 * Gd (19 + p) (19 + q) - 0.2 * EE p q - if p = q then 149.6 else 0) - if p < nM ∧ q < nM then FF p q else 0) a
  simp only [quad_sub, quad_add, quad_mul, quad_diagonal, ← mul_sum, sq] at q P e1
  --> q : 0 ≤ 2 * (quad nE (fun i => Z1 (19 + i)) a + 150 * quad nE (fun i => OE (19 + i)) a) + 2 * quad nE DE a - (quad nE (fun i j => QQ (19 + i) (19 + j)) a + 150 * quad nE (fun i j => ∑ t ∈ range nE, OE (19 + i) t * OE (19 + j) t) a) - 5 * quad nE (fun i j => Gd (19 + i) (19 + j)) a - 0.2 * quad nE EE a - 149.6 * ∑ i ∈ range nE, a i * a i - quad nE (fun i j => if i < nM ∧ j < nM then FF i j else 0) a
  --> P : … - (quad nE (fun i j => QQ (19 + i) (19 + j)) a + 150 * quad nE (fun i j => …) a) ≤ …
  --> e1 : … = … + (quad nE (fun i => Z1 (19 + i)) a + 150 * quad nE (fun i => OE (19 + i)) a)
  rw [kk]; rw [pot_e _ _ _ hf] at P ⊢
  --> P : … ≤ (((∫ (x : Space), gradSq f x) / 2 + 3.8 * ip f f - 7 * ∫ (x : Space), 1 / ‖x - nu 0‖ * f x ^ 2) - 3 * ∫ (x : Space), 1 / ‖x - nu 1‖ * f x ^ 2) + 150 * ∑ x ∈ range nE, a x * a x
  --> ⊢ 0 ≤ (((∫ (x : Space), gradSq f x) / 2 + 4 * ip f f - 7 * ∫ (x : Space), 1 / ‖x - nu 0‖ * f x ^ 2) - 3 * ∫ (x : Space), 1 / ‖x - nu 1‖ * f x ^ 2) - Fq nM ee FF f f
  linarith [ip_comm f (lc (range nE) a ep)]
end L
end
end

-- Module Eri
def Eri.Facts : Prop :=
  (∀ «g» : ℕ, «g» < (8 : ℕ) → (∀ «i» : ℕ, «i» < Numerics.«nP» → (((Numerics.«gi» «g» «i») < Numerics.«nP») ∧ (((Numerics.«gj» «g» «i») < Numerics.«nP») ∧ (((Numerics.«gi» «g» (Numerics.«gj» «g» «i»)) = «i») ∧ ((Numerics.«gj» «g» (Numerics.«gi» «g» «i»)) = «i»)))))) ∧
  (∀ … (the rest restates the numerics in Lean)
section
noncomputable section
namespace L
open QM Finset Numerics Real
def JJ (f g h k : Space → ℝ) := ip (rr (tp f h)) (tp g k)
theorem J12 (f g h k) : JJ f g h k = JJ g f h k := by unfold JJ ip rr tp; sr; /-> x✝ : Config 2  ⊢ ‖x✝ 0 - x✝ 1‖ * (f (x✝ 0) * h (x✝ 1)) * (g (x✝ 0) * k (x✝ 1)) = ‖x✝ 0 - x✝ 1‖ * (g (x✝ 0) * h (x✝ 1)) * (f (x✝ 0) * k (x✝ 1)) -/ ring
theorem J34 (f g h k) : JJ f g h k = JJ f g k h := by unfold JJ ip rr tp; sr; /-> x✝ : Config 2  ⊢ ‖x✝ 0 - x✝ 1‖ * (f (x✝ 0) * h (x✝ 1)) * (g (x✝ 0) * k (x✝ 1)) = ‖x✝ 0 - x✝ 1‖ * (f (x✝ 0) * k (x✝ 1)) * (g (x✝ 0) * h (x✝ 1)) -/ ring
theorem JT (f g h k) : JJ f g h k = JJ h k f g := by unfold JJ ip; rw [← int_sw]; sr; simp only [sw, rr, tp, Matrix.cons_val, norm_sub_rev]; /-> x✝ : Config 2  ⊢ ‖x✝ 0 - x✝ 1‖ * (f (x✝ 1) * h (x✝ 0)) * (g (x✝ 1) * k (x✝ 0)) = ‖x✝ 0 - x✝ 1‖ * (h (x✝ 0) * f (x✝ 1)) * (k (x✝ 0) * g (x✝ 1)) -/ ring
theorem tp_lc (f s c) (g : ℕ → Space → ℝ) : tp f (lc s c g) = lc s c fun i => tp f (g i) := by ext; simp only [tp, lc, mul_sum]; sr; /-> x✝² : Config 2;  x✝¹ : ℕ;  x✝ : x✝¹ ∈ s  ⊢ f (x✝² 0) * (c x✝¹ * g x✝¹ (x✝² 1)) = c x✝¹ * (f (x✝² 0) * g x✝¹ (x✝² 1)) -/ ring
theorem lc_tp (f s c) (g : ℕ → Space → ℝ) : tp (lc s c g) f = lc s c fun i => tp (g i) f := by ext; /-> x✝ : Config 2  ⊢ tp (lc s c g) f x✝ = lc s c (fun i => tp (g i) f) x✝ -/ simp only [tp, lc, sum_mul, mul_assoc]
theorem J4 {f g h s c} {k : ℕ → Space → ℝ} (a : Rapid f) (b : Rapid g) (d : Rapid h) (e : ∀ i, Rapid (k i)) : JJ f g h (lc s c k) = ∑ i ∈ s, c i * JJ f g h (k i) := by
  rw [JJ, tp_lc]; /-> ⊢ ip (rr (tp f h)) (lc s c fun i => tp g (k i)) = ∑ i ∈ s, c i * JJ f g h (k i) -/ exact ip_lc' (fun i => tp_d b (e i)) (rr_r (tp_r a d)).decays₂
theorem J3 {f g h s c} {k : ℕ → Space → ℝ} (a : Rapid f) (b : Rapid g) (d : Rapid h) (e : ∀ i, Rapid (k i)) : JJ f g (lc s c k) h = ∑ i ∈ s, c i * JJ f g (k i) h := by
  rw [J34, J4 a b d e]; sr; /-> x✝¹ : ℕ;  x✝ : x✝¹ ∈ s  ⊢ c x✝¹ * JJ f g h (k x✝¹) = c x✝¹ * JJ f g (k x✝¹) h -/ rw [J34]
theorem BE_eq (i j k l) : JJ (xx i) (xx j) (xx k) (xx l) = BE i j k l := by
  have o : ∀ i j, pw i j = exp (-(xa i * xa j / (xa i + xa j) * ‖xP i - xP j‖^2)) * √(π/(xa i + xa j))^3 := fun i j => by
    --> ⊢ pw i j = rexp (-(xa i * xa j / (xa i + xa j) * ‖xP i - xP j‖ ^ 2)) * √(π / (xa i + xa j)) ^ 3
    have := xa_p i; have := xa_p j
    --> this✝ : 0 < xa i;  this : 0 < xa j
    rw [sq3 (by positivity)]; simp only [pw, ovx, ov1, xP]; co3; simp only [mul_one_div]
  have : ∀ y, rr (tp (xx i) (xx k)) y * tp (xx j) (xx l) y = ‖y 0 - y 1‖ * ((xx i (y 0) * xx j (y 0)) * (xx k (y 1) * xx l (y 1))) := fun y => by unfold rr tp; /-> y : Config 2  ⊢ ‖y 0 - y 1‖ * (xx i (y 0) * xx k (y 1)) * (xx j (y 0) * xx l (y 1)) = ‖y 0 - y 1‖ * (xx i (y 0) * xx j (y 0) * (xx k (y 1) * xx l (y 1))) -/ ring
  simp only [JJ, ip, this]
  --> ⊢ ∫ (x : Config 2), ‖x 0 - x 1‖ * (xx i (x 0) * xx j (x 0) * (xx k (x 1) * xx l (x 1))) = BE i j k l
  simp only [xx, ga_mul (xa_p _) (xa_p _), mul_mul_mul_comm (exp _) (ga _ _ _), mul_left_comm ‖(_ : Space)‖, integral_const_mul]
  --> ⊢ rexp (-(xa i * xa j / (xa i + xa j) * ‖xP i - xP j‖ ^ 2)) * rexp (-(xa k * xa l / (xa k + xa l) * ‖xP k - xP l‖ ^ 2)) * ∫ (a : Config 2), ga (xa i + xa j) ((xa i / (xa i + xa j)) • xP i + (xa j / (xa i + xa j)) • xP j) (a 0) * (‖a 0 - a 1‖ * ga (xa k + xa l) ((xa k / (xa k + xa l)) • xP k + (xa l / (xa k + xa l)) • xP l) (a 1)) = BE i j k l
  erw [show ∀ a b P Q, (∫ y : Config 2, ga a P (y 0) * (‖y 0 - y 1‖ * ga b Q (y 1))) = ∫ y : Config 2, ‖y 0 - y 1‖ * tp (ga a P) (ga b Q) y from fun a b P Q => by unfold tp; sr; /-> a b : ℝ;  P Q : Space;  x✝ : Config 2  ⊢ ga a P (x✝ 0) * (‖x✝ 0 - x✝ 1‖ * ga b Q (x✝ 1)) = ‖x✝ 0 - x✝ 1‖ * (ga a P (x✝ 0) * ga b Q (x✝ 1)) -/ ring,
    ga_rr (add_pos (xa_p i) (xa_p j)) (add_pos (xa_p k) (xa_p l))]
  --> ⊢ … * (√(π / (xa i + xa j)) ^ 3 * √(π / (xa k + xa l)) ^ 3 * anorm (1 / (xa i + xa j) + 1 / (xa k + xa l)) (‖(xa i / (xa i + xa j)) • xP i + (xa j / (xa i + xa j)) • xP j - …‖ ^ 2)) = BE i j k l
  rw [BE, o, o, ← mul_assoc, mul_mul_mul_comm]; congr 2; unfold xP pc; co3; ring
theorem mmx {f g : ℕ → ℕ → ℝ} (s : ∀ i j, f i j = f j i) (h : ∀ i j, j ≤ i → g i j = f i j) (i j) : g (max i j) (min i j) = f i j := by
  rcases le_total i j with k | k <;> simp [k, h _ _ k, s j i]
theorem e0_r (p) : Rapid (e0 p) := lc_r xx_r
theorem Jee (i j p q) : JJ (xx i) (xx j) (e0 p) (e0 q) = ∑ k ∈ range nP, C0 p k * ∑ l ∈ range nP, C0 q l * BE i j k l := by
  rw [e0.eq_1 p, J3 (xx_r _) (xx_r _) (e0_r _) xx_r]; /-> ⊢ ∑ i_1 ∈ range nP, C0 p i_1 * JJ (xx i) (xx j) (xx i_1) (e0 q) = … -/ simp only [e0, J4 (xx_r _) (xx_r _) (xx_r _) xx_r, BE_eq]
theorem H4_eq (p q c) : H4 p q c = JJ (xx (erep c 0)) (xx (erep c 1)) (e0 p) (e0 q) := by
  refine mmx (g := H3 c) (f := fun p q => JJ _ _ (e0 p) (e0 q)) (fun _ _ => J34 ..) (fun p q h => ?_) p q
  --> h : q ≤ p  ⊢ H3 c p q = JJ (xx (erep c 0)) (xx (erep c 1)) (e0 p) (e0 q)
  rw [H3, if_pos h, Jee]; sr; congr 1; rw [H2]; sr
  --> x✝² : x✝³ ∈ range nP;  x✝ : x✝¹ ∈ range nP
  --> ⊢ (if C0 q x✝¹ = 0 then 0 else C0 q x✝¹ * H1 c (max x✝³ x✝¹) (min x✝³ x✝¹)) = C0 q x✝¹ * BE (erep c 0) (erep c 1) x✝³ x✝¹
  rw [mmx (g := H1 c) (f := BE (erep c 0) (erep c 1)) (fun _ _ => by rw [← BE_eq, J34, BE_eq]) (fun _ _ h => if_pos h)]; /-> ⊢ (if C0 q x✝¹ = 0 then 0 else …) = C0 q x✝¹ * BE (erep c 0) (erep c 1) x✝³ x✝¹ -/ split <;> simp [*]
theorem H4_sym (h : Eri.Facts) {p q i j} (hp : p < nM) (hq : q < nM) (hi : i < nP) (hj : j < nP) :
    gss p q (eg i j) * H4 (gp (eg i j) p) (gp (eg i j) q) (ek i j) = JJ (xx i) (xx j) (e0 p) (e0 q) := by
  obtain ⟨a, b, c, d, -⟩ := h
  --> a : ∀ g < 8, ∀ i < nP, gi g i < nP ∧ gj g i < nP ∧ gi g (gj g i) = i ∧ gj g (gi g i) = i
  --> b : ∀ g < 8, ∀ i < nP, xa (gi g i) = xa i ∧ prim (gi g i) 1 = gx g (prim i 1) (prim i 2) ∧ prim (gi g i) 2 = gy g (prim i 1) (prim i 2) ∧ prim (gi g i) 3 = prim i 3
  --> c : ∀ g < 8, ∀ p < nM, ∀ i < nP, C0 p i = gs g p * C0 (gp g p) (gi g i)
  --> d : ∀ i < nP, ∀ j < nP, eg i j < 8 ∧ (erep (ek i j) 0 = gi (eg i j) i ∧ erep (ek i j) 1 = gi (eg i j) j ∨ erep (ek i j) 0 = gi (eg i j) j ∧ erep (ek i j) 1 = gi (eg i j) i)
  obtain ⟨hg, d⟩ := d i hi j hj
  --> hg : eg i j < 8
  --> d : erep (ek i j) 0 = gi (eg i j) i ∧ erep (ek i j) 1 = gi (eg i j) j ∨ erep (ek i j) 0 = gi (eg i j) j ∧ erep (ek i j) 1 = gi (eg i j) i
  generalize eg i j = g at *
  --> g : ℕ;  hg : g < 8
  --> d : erep (ek i j) 0 = gi g i ∧ erep (ek i j) 1 = gi g j ∨ erep (ek i j) 0 = gi g j ∧ erep (ek i j) 1 = gi g i
  --> ⊢ gss p q g * H4 (gp g p) (gp g q) (ek i j) = JJ (xx i) (xx j) (e0 p) (e0 q)
  have : H4 (gp g p) (gp g q) (ek i j) = JJ (xx (gi g i)) (xx (gi g j)) (e0 (gp g p)) (e0 (gp g q)) := by
    rw [H4_eq]; rcases d with d | d <;> rw [d.1, d.2]; /-> d : erep (ek i j) 0 = gi g j ∧ erep (ek i j) 1 = gi g i  ⊢ JJ (xx (gi g j)) (xx (gi g i)) (e0 (gp g p)) (e0 (gp g q)) = … -/ exact J12 ..
  have re : ∀ f : ℕ → ℝ, ∑ k ∈ range nP, f k = ∑ k ∈ range nP, f (gi g k) := fun f =>
    sum_nbij' (gj g) (gi g) (by simp +contextual [a g hg]) (by simp +contextual [a g hg]) (by simp +contextual [a g hg]) (by simp +contextual [a g hg]) (by simp +contextual [a g hg])
  have w : ∀ i < nP, ∀ j < nP, pw (gi g i) (gi g j) = pw i j := fun i hi j hj => by
    --> hi✝ : i✝ < nP;  hj✝ : j✝ < nP
    --> d : erep (ek i✝ j✝) 0 = gi g i✝ ∧ erep (ek i✝ j✝) 1 = gi g j✝ ∨ erep (ek i✝ j✝) 0 = gi g j✝ ∧ erep (ek i✝ j✝) 1 = gi g i✝
    --> this : H4 (gp g p) (gp g q) (ek i✝ j✝) = JJ (xx (gi g i✝)) (xx (gi g j✝)) (e0 (gp g p)) (e0 (gp g q))
    --> ⊢ pw (gi g i) (gi g j) = pw i j
    simp only [pw, ovx, b g hg i hi, b g hg j hj, ov1]; congr 4; unfold gx gy; split_ifs <;> ring
  rw [this, Jee, Jee, re, mul_sum]; refine sum_congr rfl fun k hk => ?_
  --> k : ℕ;  hk : k ∈ range nP
  --> ⊢ gss p q g * (C0 (gp g p) (gi g k) * ∑ l ∈ range nP, C0 (gp g q) l * BE (gi g i) (gi g j) (gi g k) l) = C0 p k * ∑ l ∈ range nP, C0 q l * BE i j k l
  rw [re]; simp only [mul_sum]; refine sum_congr rfl fun l hl => ?_
  --> l : ℕ;  hl : l ∈ range nP
  --> ⊢ gss p q g * (C0 (gp g p) (gi g k) * (C0 (gp g q) (gi g l) * BE (gi g i) (gi g j) (gi g k) (gi g l))) = C0 p k * (C0 q l * BE i j k l)
  rw [mem_range] at hk hl
  --> hk : k < nP;  hl : l < nP
  have : BE (gi g i) (gi g j) (gi g k) (gi g l) = BE i j k l := by
    simp only [BE, w i hi j hj, w k hk l hl, pv, pc, b g hg i hi, b g hg j hj, b g hg k hk, b g hg l hl]; congr 3; unfold gx gy; split_ifs <;> ring
  rw [this, c g hg p hp k hk, c g hg q hq l hl, gss]; /-> ⊢ gs g p * gs g q * (C0 (gp g p) (gi g k) * (C0 (gp g q) (gi g l) * BE i j k l)) = gs g p * C0 (gp g p) (gi g k) * (gs g q * C0 (gp g q) (gi g l) * BE i j k l) -/ ring
theorem RR_eq (h : Eri.Facts) (p q r s) : ip (rr (tp (ee p) (ee q))) (tp (ee r) (ee s)) = RR p q r s := by
  have h6 : ∀ p < nM, ∀ q < nM, q ≤ p → ∀ r s, H6 p q r s = JJ (ee r) (ee s) (e0 p) (e0 q) := fun p hp q hq l r s => by
    --> hp : p < nM;  hq : q < nM;  l : q ≤ p  ⊢ H6 p q r s = JJ (ee r) (ee s) (e0 p) (e0 q)
    rw [H6, if_pos l, JT, ee.eq_1 r, J3 (e0_r _) (e0_r _) (ee_r _) xx_r]; refine sum_congr rfl fun i hi => ?_
    --> i : ℕ;  hi : i ∈ range nP  ⊢ Ce r i * H5 p q i s = Ce r i * JJ (e0 p) (e0 q) (xx i) (ee s)
    rw [H5, if_pos l, ee, J4 (e0_r _) (e0_r _) (xx_r _) xx_r]; congr 1; refine sum_congr rfl fun j hj => ?_
    --> j : ℕ;  hj : j ∈ range nP
    --> ⊢ Ce s j * (gss p q (eg i j) * H4 (gp (eg i j) p) (gp (eg i j) q) (ek i j)) = Ce s j * JJ (e0 p) (e0 q) (xx i) (xx j)
    rw [H4_sym h hp hq (mem_range.1 hi) (mem_range.1 hj), JT]
  refine (mmx (g := fun p r => H8 p r q s) (f := fun p r => JJ (ee p) (ee r) (ee q) (ee s)) (fun _ _ => J12 ..) (fun p r l => ?_) p r).symm
  --> l : r ≤ p  ⊢ H8 p r q s = JJ (ee p) (ee r) (ee q) (ee s)
  rw [H8, if_pos l, ee_e q, J3 (ee_r _) (ee_r _) (ee_r _) e0_r]; refine sum_congr rfl fun i hi => ?_
  --> i : ℕ;  hi : i ∈ range nM  ⊢ GU q i * H7 p r i s = GU q i * JJ (ee p) (ee r) (e0 i) (ee s)
  rw [H7, if_pos l, ee_e s, J4 (ee_r _) (ee_r _) (e0_r _) e0_r]; congr 1; refine sum_congr rfl fun j hj => ?_
  --> j : ℕ;  hj : j ∈ range nM
  --> ⊢ GU s j * H6 (max i j) (min i j) p r = GU s j * JJ (ee p) (ee r) (e0 i) (e0 j)
  rw [mem_range] at hi hj
  --> hi : i < nM;  hj : j < nM
  rcases le_total i j with k | k
  --> k : i ≤ j
  · rw [max_eq_right k, min_eq_left k, h6 j hj i hi k, J34]
  --> k : j ≤ i
  · rw [max_eq_left k, min_eq_right k, h6 i hi j hj k]
end L
end
end

-- Module Tl
def Tl.Facts : Prop :=
  (∀ «s» : ℕ, «s» < (3 : ℕ) → (∀ «i» : ℕ, «i» < Numerics.«nP» → (∀ «j» : ℕ, «j» < (Numerics.«nx» «s») → (((Numerics.«kcl» «s» «i» «j») < (Numerics.«ncl» «s»)) ∧ ((Numerics.«same» «i» (Numerics.«xi» «s» «j») (Numerics.«krep» «s» (Numerics.«kcl» «s» «i» «j») (0 : ℕ)) (Numerics.«krep» «s» (Numerics.«kcl» «s» «i» «j») (1 : ℕ))) = (1 : ℕ)))))) ∧
  True
section
noncomputable section
namespace L
open QM QM.ECG Finset Numerics
theorem Epd (a L k f) : PD (Ea a L k (f%2)) (Eg a L k) (Ea a L k (1-f%2)) := by
  unfold Ea Eg PD eok
  rcases Nat.mod_two_eq_zero_or_one f with h | h <;> rw [h] <;> split_ifs <;> simp_all [mul_comm]
def Ef (k C a L f i : ℕ) := wb k C (Ea a L i (f%2)) (Eg a L i) (Ea a L i (1-f%2)) (pt 0 0 (ec a L i (3+f%2))) (pt 0 0 (ec a L i (4-f%2)))
theorem Ef_d (k C a L f i) : Decays₂ (Ef k C a L f i) := wb_d (Epd ..) ..
def Lf (k C a L f : ℕ) := lc (range (cnt a L)) (fun i => ec a L i 5) (Ef k C a L f)
@[fun_prop] theorem Lf_d (k C a L f) : Decays₂ (Lf k C a L f) := lc_d (Ef_d _ _ _ _ _)
theorem Ef_r (a L f i) : Rapid (Ef 0 0 a L f i) := by rw [Ef, wb0]; /-> ⊢ Rapid (gb (Ea a L i (f % 2)) (Eg a L i) (Ea a L i (1 - f % 2)) (pt 0 0 (ec a L i (3 + f % 2))) (pt 0 0 (ec a L i (4 - f % 2)))) -/ exact (gb_t (Epd ..) _ _).rapid
theorem Lf_r (a L f) : Rapid (Lf 0 0 a L f) := lc_r (Ef_r _ _ _)
theorem Lf_C (a L f) : Lf 0 1 a L f = Lf 0 0 a L f := rfl
theorem Lf_V (C a L y) : Lf 2 C a L 0 y = 1 / ‖y 0 - nu C‖ * Lf 0 0 a L 0 y := by simp only [Lf, lc, mul_sum]; sr; simp [Ef, wb, W]; /-> x✝ : x✝¹ ∈ range (cnt a L)  ⊢ ec a L x✝¹ 5 * (‖y 0 - nu C‖⁻¹ * gb (Ea a L x✝¹ 0) (Eg a L x✝¹) (Ea a L x✝¹ 1) (pt 0 0 (ec a L x✝¹ 3)) (pt 0 0 (ec a L x✝¹ 4)) y) = ‖y 0 - nu C‖⁻¹ * (ec a L x✝¹ 5 * gb (Ea a L x✝¹ 0) (Eg a L x✝¹) (Ea a L x✝¹ 1) (pt 0 0 (ec a L x✝¹ 3)) (pt 0 0 (ec a L x✝¹ 4)) y) -/ ring
theorem Lf_rr (a L) : rr (Lf 0 0 a L 0) = Lf 3 0 a L 0 := by ext y; simp only [rr, Lf, lc, mul_sum]; sr; simp [Ef, wb, W]; /-> y : Config 2;  x✝ : x✝¹ ∈ range (cnt a L)  ⊢ ‖y 0 - y 1‖ * (ec a L x✝¹ 5 * gb (Ea a L x✝¹ 0) (Eg a L x✝¹) (Ea a L x✝¹ 1) (pt 0 0 (ec a L x✝¹ 3)) (pt 0 0 (ec a L x✝¹ 4)) y) = ec a L x✝¹ 5 * (‖y 0 - y 1‖ * gb (Ea a L x✝¹ 0) (Eg a L x✝¹) (Ea a L x✝¹ 1) (pt 0 0 (ec a L x✝¹ 3)) (pt 0 0 (ec a L x✝¹ 4)) y) -/ ring
theorem Lf_sw (a L) : sw (Lf 0 0 a L 0) = Lf 0 0 a L 1 := by ext y; simp only [sw, Lf, lc, Ef, wb0]; sr; congr 1; /-> y : Config 2;  x✝ : x✝¹ ∈ range (cnt a L)  ⊢ gb (Ea a L x✝¹ (0 % 2)) (Eg a L x✝¹) (Ea a L x✝¹ (1 - 0 % 2)) (pt 0 0 (ec a L x✝¹ (3 + 0 % 2))) (pt 0 0 (ec a L x✝¹ (4 - 0 % 2))) ![y 1, y 0] = gb (Ea a L x✝¹ (1 % 2)) (Eg a L x✝¹) (Ea a L x✝¹ (1 - 1 % 2)) (pt 0 0 (ec a L x✝¹ (3 + 1 % 2))) (pt 0 0 (ec a L x✝¹ (4 - 1 % 2))) y -/ exact congrFun (gb_sw ..) y
theorem LG_eq {A G B} (q : PD A G B) {k l} (hl : l ≠ 3) (hk : k = 3 → l = 0) (C a L f x0 y0 S x1 y1 T) :
    ip (Lf k C a L f) (wb l C A G B (pt x0 y0 S) (pt x1 y1 T)) = LG k l C a L f A G B S T (x0*x0+y0*y0) (x1*x1+y1*y1) (x0*x1+y0*y1) := by
  rw [Lf, ip_lc (Ef_d _ _ _ _ _) (wb_d q ..), LG]; sr; /-> x✝ : x✝¹ ∈ range (cnt a L)  ⊢ ec a L x✝¹ 5 * ip (Ef k C a L f x✝¹) … = ec a L x✝¹ 5 * el2 k l C (Ea a L x✝¹ (f % 2)) (Eg a L x✝¹) (Ea a L x✝¹ (1 - f % 2)) (ec a L x✝¹ (3 + f % 2)) (ec a L x✝¹ (4 - f % 2)) A G B S T (x0 * x0 + y0 * y0) (x1 * x1 + y1 * y1) (x0 * x1 + y0 * y1) -/ rw [Ef, el2_eq (Epd ..) q hl hk]
theorem LL_eq {k l} (hl : l ≠ 3) (hk : k = 3 → l = 0) (C a L f b N) : ip (Lf k C a L f) (Lf l C b N 0) = LL k l C a L f b N := by
  rw [Lf.eq_1 l, ip_lc' (Ef_d _ _ _ _ _) (Lf_d ..), LL]; sr; rw [Ef, LG_eq (Epd ..) hl hk]; /-> x✝ : x✝¹ ∈ range (cnt b N)  ⊢ ec b N x✝¹ 5 * LG k l C a L f (Ea b N x✝¹ (0 % 2)) (Eg b N x✝¹) (Ea b N x✝¹ (1 - 0 % 2)) (ec b N x✝¹ (3 + 0 % 2)) (ec b N x✝¹ (4 - 0 % 2)) (0 * 0 + 0 * 0) (0 * 0 + 0 * 0) (0 * 0 + 0 * 0) = ec b N x✝¹ 5 * LG k l C a L f (Ea b N x✝¹ 0) (Eg b N x✝¹) (Ea b N x✝¹ 1) (ec b N x✝¹ 3) (ec b N x✝¹ 4) 0 0 0 -/ simp
theorem LL0 (k C a L f b N) : ip (Lf k C a L f) (Lf 0 0 b N 0) = LL k 0 C a L f b N := LL_eq (l := 0) (by simp) (by simp) C a L f b N
def orb (s q : ℕ) := lc (range (nx s)) (oc s q) fun j => xx (xi s j)
@[fun_prop] theorem orb_r (s q) : Rapid (orb s q) := lc_r fun _ => xx_r _
theorem orb0 : orb 0 = ee := rfl
theorem OO_eq (s a p q) : ip (orb s p) (orb (a+1) q) = OO s a p q := by rw [orb, orb, ip_ll (fun _ => xx_d _) (fun _ => xx_d _)]; simp only [ovx_eq]; /-> ⊢ ∑ x ∈ range (nx s), oc s p x * ∑ x_1 ∈ range (nx (a + 1)), oc (a + 1) q x_1 * ovx (xi s x) (xi (a + 1) x_1) = OO s a p q -/ rfl
theorem PQ_eq (h : Tl.Facts) {a} (ha : a < 2) (r p q) : ip (tp (ee p) (orb (js a r) q)) (Lf (jk r) (jc r) a (jl r) (jf r)) = PQ a r p q := by
  rw [ee, lc_tp, ip_lc (fun _ => tp_d (xx_r _) (orb_r _ _)) (Lf_d ..), PQ]; refine sum_congr rfl fun i hi => ?_
  --> i : ℕ;  hi : i ∈ range nP
  --> ⊢ Ce p i * ip (tp (xx i) (orb (js a r) q)) (Lf (jk r) (jc r) a (jl r) (jf r)) = Ce p i * PH a r i q
  rw [orb, tp_lc, ip_lc (fun _ => tp_d (xx_r _) (xx_r _)) (Lf_d ..), PH]; congr 1; refine sum_congr rfl fun j hj => ?_
  --> j : ℕ;  hj : j ∈ range (nx (js a r))
  --> ⊢ oc (js a r) q j * ip (tp (xx i) (xx (xi (js a r) j))) (Lf (jk r) (jc r) a (jl r) (jf r)) = oc (js a r) q j * PK a r (kcl (js a r) i j)
  obtain ⟨l, s⟩ := h.1 (js a r) (by simp only [js, mem_range]; split <;> omega) i (by simpa using hi) j (by simpa using hj)
  --> l : kcl (js a r) i j < ncl (js a r)
  --> s : same i (xi (js a r) j) (krep (js a r) (kcl (js a r) i j) 0) (krep (js a r) (kcl (js a r) i j) 1) = 1
  rw [PK, if_pos l, ip_comm, xx, xx, gb_tp, ← wb0 (jc r), xP, xP, LG_eq ⟨xa_p _, xa_p _, by simpa using mul_pos (xa_p _) (xa_p _)⟩ (by simp) (by simp), LP]
  unfold same at s; split at s
  --> s : 1 = 1  ⊢ (long)
  · rename_i e; simp only [← tdot.eq_1]; simp only [e]
  --> s : 0 = 1  ⊢ (long)
  · simp at s
abbrev tt (a : ℕ) := Lf 0 0 a 0 0
def tf (a i k : ℕ) := ga (tg a i k 0) (pt (tg a i k 1) (tg a i k 2) (tg a i k 3))
theorem tg_p (a i k) : 0 < tg a i k 0 := by
  obtain ⟨x, y, z⟩ : PD (Ea a 0 k 0) (Eg a 0 k) (Ea a 0 k 1) := Epd a 0 k 0
  have := xa_p i
  --> this : 0 < xa i
  rw [tg, if_pos rfl, tD]; /-> ⊢ 0 < ((Ea a 0 k 0 + xa i) * Ea a 0 k 1 - Eg a 0 k * Eg a 0 k) / (Ea a 0 k 0 + xa i) -/ exact div_pos (by nlinarith) (by linarith)
theorem tf_d (a i k) : Decays₂ (tf a i k) := (ga_t (tg_p ..) _).rapid.decays₂
theorem tov_eq (a i k j l) : ip (tf a i k) (tf a j l) = tov a i k j l := ov1_eq (tg_p ..) (tg_p ..) ..
def ta (a i : ℕ) := lc (range (cnt a 0)) (fun k => tg a i k 4) (tf a i)
def tb (a i : ℕ) := lc (range (ntt a i)) (twt a i) fun k => tf a i (tsel a i k)
@[fun_prop] theorem ta_d (a i) : Decays₂ (ta a i) := lc_d (tf_d _ _)
@[fun_prop] theorem tb_d (a i) : Decays₂ (tb a i) := lc_d fun _ => tf_d ..
theorem ta_eq (a i) : r0 (xx i) (tt a) = ta a i := by
  ext y
  --> y : Space  ⊢ r0 (xx i) (tt a) y = ta a i y
  refine (ip_lc' (f := fun k x => Ef 0 0 a 0 0 k ![x,y]) (fun k => (sl0 (Ef_r a 0 0 k) _).decays₂) (xx_d i)).trans ?_
  --> ⊢ (∑ i_1 ∈ range (cnt a 0), ec a 0 i_1 5 * ip (xx i) fun x => Ef 0 0 a 0 0 i_1 ![x, y]) = ta a i y
  unfold ta lc; sr
  --> x✝ : x✝¹ ∈ range (cnt a 0)
  --> ⊢ (ec a 0 x✝¹ 5 * ip (xx i) fun x => Ef 0 0 a 0 0 x✝¹ ![x, y]) = (fun k => tg a i k 4) x✝¹ * tf a i x✝¹ y
  rw [← r0, Ef, wb0, xx, r0_gb (Epd ..) (xa_p i), tf, ← mul_assoc, ← mul_assoc]
  congr 1
  --> ⊢ ec a 0 x✝¹ 5 * Real.exp (-(xa i * (Ea a 0 x✝¹ (0 % 2) * Ea a 0 x✝¹ (1 - 0 % 2) - Eg a 0 x✝¹ * Eg a 0 x✝¹) / ((Ea a 0 x✝¹ (0 % 2) + xa i) * Ea a 0 x✝¹ (1 - 0 % 2) - Eg a 0 x✝¹ * Eg a 0 x✝¹) * ‖xP i - pt 0 0 (ec a 0 x✝¹ (3 + 0 % 2))‖ ^ 2)) * √(Real.pi / (Ea a 0 x✝¹ (0 % 2) + xa i)) ^ 3 = (fun k => tg a i k 4) x✝¹
  · rw [nsq3]; /-> ⊢ ec a 0 x✝¹ 5 * Real.exp (-(… * ((xP i - pt 0 0 (ec a 0 x✝¹ (3 + 0 % 2))).ofLp 0 * (xP i - pt 0 0 (ec a 0 x✝¹ (3 + 0 % 2))).ofLp 0 + (xP i - pt 0 0 (ec a 0 x✝¹ (3 + 0 % 2))).ofLp 1 * (xP i - pt 0 0 (ec a 0 x✝¹ (3 + 0 % 2))).ofLp 1 + (xP i - pt 0 0 (ec a 0 x✝¹ (3 + 0 % 2))).ofLp 2 * (xP i - pt 0 0 (ec a 0 x✝¹ (3 + 0 % 2))).ofLp 2))) * … = (fun k => tg a i k 4) x✝¹ -/ simp [tg, tD, tdot, xP, sq]
  --> ⊢ ga (((Ea a 0 x✝¹ (0 % 2) + xa i) * Ea a 0 x✝¹ (1 - 0 % 2) - Eg a 0 x✝¹ * Eg a 0 x✝¹) / (Ea a 0 x✝¹ (0 % 2) + xa i)) (pt 0 0 (ec a 0 x✝¹ (4 - 0 % 2)) - (xa i * Eg a 0 x✝¹ / ((Ea a 0 x✝¹ (0 % 2) + xa i) * Ea a 0 x✝¹ (1 - 0 % 2) - Eg a 0 x✝¹ * Eg a 0 x✝¹)) • (xP i - pt 0 0 (ec a 0 x✝¹ (3 + 0 % 2)))) y = ga (tg a i x✝¹ 0) (pt (tg a i x✝¹ 1) (tg a i x✝¹ 2) (tg a i x✝¹ 3)) y
  · congr 1; ext j; /-> j : Fin 3  ⊢ ….ofLp j = ….ofLp j -/ fin_cases j <;> simp [tg, tr, tD, xP]
theorem rowd_eq {a i j} (h : rowd a i j = 0) : ∀ k ∈ range (ntt a i), tsel a i k = tsel a j k ∧ twt a i k = twt a j k := fun k hk => by
  --> ⊢ tsel a i k = tsel a j k ∧ twt a i k = twt a j k
  have := sum_eq_zero_iff.1 h k hk
  --> this : (if tsel a i k = tsel a j k ∧ twt a i k = twt a j k then 0 else 1) = 0
  by_contra n; rw [if_neg n] at this; /-> this : 1 = 0;  n : ¬(tsel a i k = tsel a j k ∧ twt a i k = twt a j k)  ⊢ False -/ omega
theorem TGr_eq (a i j) : TGr a i j (krep 0 (kcl 0 i j) 0) (krep 0 (kcl 0 i j) 1) = TGf a i j := by
  unfold TGr; split; swap; /-> h✝ : ¬(krep 0 (kcl 0 i j) 1 ≤ krep 0 (kcl 0 i j) 0 ∧ same i j (krep 0 (kcl 0 i j) 0) (krep 0 (kcl 0 i j) 1) = 1 ∧ ntt a i = ntt a (krep 0 (kcl 0 i j) 0) ∧ ntt a j = ntt a (krep 0 (kcl 0 i j) 1) ∧ rowd a i (krep 0 (kcl 0 i j) 0) = 0 ∧ rowd a j (krep 0 (kcl 0 i j) 1) = 0)  ⊢ TGf a i j = TGf a i j -/ rfl
  --> h✝ : krep 0 (kcl 0 i j) 1 ≤ krep 0 (kcl 0 i j) 0 ∧ same i j (krep 0 (kcl 0 i j) 0) (krep 0 (kcl 0 i j) 1) = 1 ∧ ntt a i = ntt a (krep 0 (kcl 0 i j) 0) ∧ ntt a j = ntt a (krep 0 (kcl 0 i j) 1) ∧ rowd a i (krep 0 (kcl 0 i j) 0) = 0 ∧ rowd a j (krep 0 (kcl 0 i j) 1) = 0
  --> ⊢ TGc a (kcl 0 i j) = TGf a i j
  rename_i h
  --> h : krep 0 (kcl 0 i j) 1 ≤ krep 0 (kcl 0 i j) 0 ∧ same i j (krep 0 (kcl 0 i j) 0) (krep 0 (kcl 0 i j) 1) = 1 ∧ ntt a i = ntt a (krep 0 (kcl 0 i j) 0) ∧ ntt a j = ntt a (krep 0 (kcl 0 i j) 1) ∧ rowd a i (krep 0 (kcl 0 i j) 0) = 0 ∧ rowd a j (krep 0 (kcl 0 i j) 1) = 0
  try simp only [and_assoc] at h
  obtain ⟨le, s, n1, n2, r1, r2⟩ := h
  --> le : krep 0 (kcl 0 i j) 1 ≤ krep 0 (kcl 0 i j) 0
  --> s : same i j (krep 0 (kcl 0 i j) 0) (krep 0 (kcl 0 i j) 1) = 1
  --> n1 : ntt a i = ntt a (krep 0 (kcl 0 i j) 0);  n2 : ntt a j = ntt a (krep 0 (kcl 0 i j) 1)
  --> r1 : rowd a i (krep 0 (kcl 0 i j) 0) = 0;  r2 : rowd a j (krep 0 (kcl 0 i j) 1) = 0
  rw [TGc, if_pos le]
  --> ⊢ TGf a (krep 0 (kcl 0 i j) 0) (krep 0 (kcl 0 i j) 1) = TGf a i j
  generalize krep 0 (kcl 0 i j) 0 = k at *
  --> k : ℕ;  le : krep 0 (kcl 0 i j) 1 ≤ k;  s : same i j k (krep 0 (kcl 0 i j) 1) = 1
  --> n1 : ntt a i = ntt a k;  r1 : rowd a i k = 0  ⊢ TGf a k (krep 0 (kcl 0 i j) 1) = TGf a i j
  generalize krep 0 (kcl 0 i j) 1 = l at *
  --> l : ℕ;  n2 : ntt a j = ntt a l;  r2 : rowd a j l = 0;  le : l ≤ k;  s : same i j k l = 1
  --> ⊢ TGf a k l = TGf a i j
  unfold same at s; split at s; swap; /-> h✝ : ¬(xa i = xa k ∧ xa j = xa l ∧ prim i 3 = prim k 3 ∧ prim j 3 = prim l 3 ∧ tdot i i = tdot k k ∧ tdot j j = tdot l l ∧ tdot i j = tdot k l);  s : 0 = 1 -/ omega
  --> h✝ : xa i = xa k ∧ xa j = xa l ∧ prim i 3 = prim k 3 ∧ prim j 3 = prim l 3 ∧ tdot i i = tdot k k ∧ tdot j j = tdot l l ∧ tdot i j = tdot k l
  --> s : 1 = 1
  rename_i e
  --> e : xa i = xa k ∧ xa j = xa l ∧ prim i 3 = prim k 3 ∧ prim j 3 = prim l 3 ∧ tdot i i = tdot k k ∧ tdot j j = tdot l l ∧ tdot i j = tdot k l
  have t : ∀ i j u v, tov a i u j v = Real.exp (-(tg a i u 0 * tg a j v 0 * (1 / (tg a i u 0 + tg a j v 0)) * (tr a i u ^ 2 * tdot i i - 2 * tr a i u * tr a j v * tdot i j + tr a j v ^ 2 * tdot j j + (tg a i u 3 - tg a j v 3)^2))) * (Real.pi * (1 / (tg a i u 0 + tg a j v 0)) * √(Real.pi * (1 / (tg a i u 0 + tg a j v 0)))) := fun i j u v => by
    --> n1 : ntt a i✝ = ntt a k;  r1 : rowd a i✝ k = 0;  n2 : ntt a j✝ = ntt a l;  r2 : rowd a j✝ l = 0
    --> e : xa i✝ = xa k ∧ xa j✝ = xa l ∧ prim i✝ 3 = prim k 3 ∧ prim j✝ 3 = prim l 3 ∧ tdot i✝ i✝ = tdot k k ∧ tdot j✝ j✝ = tdot l l ∧ tdot i✝ j✝ = tdot k l
    --> u v : ℕ
    --> ⊢ tov a i u j v = Real.exp (-(tg a i u 0 * tg a j v 0 * (1 / (tg a i u 0 + tg a j v 0)) * (tr a i u ^ 2 * tdot i i - 2 * tr a i u * tr a j v * tdot i j + tr a j v ^ 2 * tdot j j + (tg a i u 3 - tg a j v 3) ^ 2))) * (Real.pi * (1 / (tg a i u 0 + tg a j v 0)) * √(Real.pi * (1 / (tg a i u 0 + tg a j v 0))))
    simp only [tov, ov1, show ∀ i u, tg a i u 1 = -(tr a i u * prim i 1) from fun _ _ => rfl, show ∀ i u, tg a i u 2 = -(tr a i u * prim i 2) from fun _ _ => rfl, tdot]
    congr 4; ring
  rw [TGf, TGf, ← n1, ← n2]
  --> ⊢ ∑ k_1 ∈ range (ntt a i), twt a k k_1 * ∑ l_1 ∈ range (ntt a j), twt a l l_1 * tov a k (tsel a k k_1) l (tsel a l l_1) = ∑ k ∈ range (ntt a i), twt a i k * ∑ l ∈ range (ntt a j), twt a j l * tov a i (tsel a i k) j (tsel a j l)
  refine sum_congr rfl fun u hu => ?_
  --> u : ℕ;  hu : u ∈ range (ntt a i)
  --> ⊢ twt a k u * ∑ l_1 ∈ range (ntt a j), twt a l l_1 * tov a k (tsel a k u) l (tsel a l l_1) = twt a i u * ∑ l ∈ range (ntt a j), twt a j l * tov a i (tsel a i u) j (tsel a j l)
  rw [(rowd_eq r1 u hu).1, (rowd_eq r1 u hu).2]; refine congrArg _ (sum_congr rfl fun v hv => ?_)
  --> v : ℕ;  hv : v ∈ range (ntt a j)
  --> ⊢ twt a l v * tov a k (tsel a k u) l (tsel a l v) = twt a j v * tov a i (tsel a k u) j (tsel a j v)
  rw [(rowd_eq r2 v hv).1, (rowd_eq r2 v hv).2, t, t]
  simp [tg, tr, tD, e]
theorem TG_eq (a i j) : TG a (max i j) (min i j) = ip (tb a i) (tb a j) :=
  mmx (f := fun i j => ip (tb a i) (tb a j)) (fun _ _ => ip_comm _ _) (fun i j h => by rw [TG, if_pos h, TGr_eq, TGf, tb, tb, ip_ll (fun _ => tf_d ..) (fun _ => tf_d ..)]; simp only [tov_eq]) i j
theorem tdl_eq (a i) : nr (fun x => ta a i x - tb a i x) = tdl a i := by
  unfold nr tdl; congr 1; ips
  --> ⊢ ip (ta a i) (ta a i) - ip (tb a i) (ta a i) - (ip (ta a i) (tb a i) - ip (tb a i) (tb a i)) = ∑ k ∈ range (cnt a 0), tg a i k 4 * ∑ l ∈ range (cnt a 0), tg a i l 4 * tov a i k i l - 2 * ∑ k ∈ range (cnt a 0), tg a i k 4 * ∑ l ∈ range (ntt a i), twt a i l * tov a i k i (tsel a i l) + TG a i i
  rw [← TG_eq, ip_comm (tb _ _), ta, tb, ip_ll (tf_d _ _) (tf_d _ _), ip_ll (tf_d _ _) (fun _ => tf_d ..)]; simp only [tov_eq, max_self, min_self]; ring
def TA (a p u : ℕ) := lc (range nP) (FC p u) (ta a)
theorem TA0 (a p) : r0 (ee p) (tt a) = TA a p 0 := by
  ext y; rw [r0, ee, ip_lc xx_d (sl0 (Lf_r ..) _).decays₂]; simp only [TA, lc, ← ta_eq]; /-> y : Space  ⊢ (∑ i ∈ range nP, Ce p i * ip (xx i) fun x => Lf 0 0 a 0 0 ![x, y]) = ∑ x ∈ range nP, FC p 0 x * r0 (xx x) (tt a) y -/ rfl
theorem TA1 (a p) : Ft nM ee FF (tt a) p = TA a p 1 := by simp only [Ft, TA0, TA, lc_lc]; /-> ⊢ lc (range nP) (fun j => ∑ i ∈ range nM, FF p i * FC i 0 j) (ta a) = lc (range nP) (FC p 1) (ta a) -/ rfl
theorem TA_le (a p u v) : |ip (TA a p u) (TA a p v) - TQ a p u v| ≤ TB a p u v := by
  have e : ∀ u, ∃ B D, Decays₂ B ∧ Decays₂ D ∧ B = lc (range nP) (FC p u) (tb a) ∧ TA a p u = (fun x => B x + D x) ∧ nr D ≤ TE a p u := fun u =>
    ⟨_, lc (range nP) (FC p u) fun i x => ta a i x - tb a i x, lc_d (tb_d a), by fun_prop, rfl, by ext; simp [TA, lc, mul_sub], (nr_lc _ _ (by fun_prop)).trans (by simp only [tdl_eq]; /-> ⊢ ∑ x ∈ range nP, |FC p u x| * tdl a x ≤ TE a p u -/ rfl)⟩
  have q : ∀ u v, TQ a p u v = ip (lc (range nP) (FC p u) (tb a)) (lc (range nP) (FC p v) (tb a)) := fun u v => by simp only [TQ, TG_eq, ip_ll (tb_d a) (tb_d a)]
  obtain ⟨B, D, b, d, e1, e2, l⟩ := e u
  --> B D : Space → ℝ;  b : Decays₂ B;  d : Decays₂ D;  e1 : B = lc (range nP) (FC p u) (tb a)
  --> e2 : TA a p u = fun x => B x + D x;  l : nr D ≤ TE a p u
  obtain ⟨B', D', b', d', e3, e4, l'⟩ := e v
  --> B' D' : Space → ℝ;  b' : Decays₂ B';  d' : Decays₂ D';  e3 : B' = lc (range nP) (FC p v) (tb a)
  --> e4 : TA a p v = fun x => B' x + D' x;  l' : nr D' ≤ TE a p v
  simp only [TB, q, ← e1, ← e3, e2, e4, ← nr.eq_1]; ips
  --> ⊢ |ip B B' + ip D B' + (ip B D' + ip D D') - ip B B'| ≤ TE a p u * TE a p v + TE a p u * nr B' + nr B * TE a p v
  have x := (ip_abs d d').trans (mul_le_mul l l' (nr_nn _) ((nr_nn _).trans l))
  --> x : |ip D D'| ≤ TE a p u * TE a p v
  have y := (ip_abs d b').trans (mul_le_mul_of_nonneg_right l (nr_nn _))
  --> y : |ip D B'| ≤ TE a p u * nr B'
  have z := (ip_abs b d').trans (mul_le_mul_of_nonneg_left l' (nr_nn _))
  --> z : |ip B D'| ≤ nr B * TE a p v
  rw [abs_le] at *; /-> x : -(TE a p u * TE a p v) ≤ ip D D' ∧ ip D D' ≤ TE a p u * TE a p v;  y : -(TE a p u * nr B') ≤ ip D B' ∧ ip D B' ≤ TE a p u * nr B';  z : -(nr B * TE a p v) ≤ ip B D' ∧ ip B D' ≤ nr B * TE a p v  ⊢ -(… + nr B * TE a p v) ≤ ip B B' + ip D B' + (ip B D' + ip D D') - ip B B' ∧ ip B B' + ip D B' + (ip B D' + ip D D') - ip B B' ≤ TE a p u * TE a p v + TE a p u * nr B' + nr B * TE a p v -/ constructor <;> linarith
def s0 (a : ℕ) (y : Config 2) := Lf 1 0 a 0 0 y - 7 * Lf 2 0 a 0 0 y - 3 * Lf 2 1 a 0 0 y + 4 * tt a y
def FT (a : ℕ) := Ft nM ee FF (tt a)
@[fun_prop] theorem FT_r (a p) : Rapid (FT a p) := Ft_r ee_r (Lf_r ..) p
def ss (a : ℕ) (y : Config 2) := s0 a y - es nM ee (FT a) y
def mf (a : ℕ) (y : Config 2) := s0 a y + 1/2 * Lf 0 0 a 1 0 y - es nM ee (orb (a+1)) y
def df (a p : ℕ) (x : Space) := orb (a+1) p x - FT a p x
theorem mf_d (a) : Decays₂ (mf a) := by unfold mf s0 es tt; /-> ⊢ Decays₂ fun y => Lf 1 0 a 0 0 y - 7 * Lf 2 0 a 0 0 y - 3 * Lf 2 1 a 0 0 y + 4 * Lf 0 0 a 0 0 y + 1 / 2 * Lf 0 0 a 1 0 y - ∑ p ∈ range nM, tp (ee p) (orb (a + 1) p) y -/ fun_prop
theorem df_r (a p) : Rapid (df a p) := (orb_r _ _).sub (FT_r _ _)
theorem smd (a y) : ss a y + 1/2 * Lf 0 0 a 1 0 y = mf a y + es nM ee (df a) y := by simp only [ss, mf, df, es, tp, mul_sub, sum_sub_distrib]; /-> ⊢ s0 a y - ∑ p ∈ range nM, ee p (y 0) * FT a p (y 1) + 1 / 2 * Lf 0 0 a 1 0 y = s0 a y + 1 / 2 * Lf 0 0 a 1 0 y - ∑ p ∈ range nM, ee p (y 0) * orb (a + 1) p (y 1) + (∑ x ∈ range nM, ee x (y 0) * orb (a + 1) x (y 1) - ∑ x ∈ range nM, ee x (y 0) * FT a x (y 1)) -/ ring
theorem tailD (h : One.Facts) : TailD (kk nM ee FF (pot 4 7 3)) (pot 4 7 3) tt ss fun a y => Lf 1 0 a 0 0 y - es nM ee (FT a) y := by
  have se : ∀ a y, s0 a y = Lf 1 0 a 0 0 y + pot 4 7 3 (y 0) * tt a y := fun a y => by simp only [s0, Lf_V, pot]; /-> a : ℕ;  y : Config 2  ⊢ Lf 1 0 a 0 0 y - 7 * (1 / ‖y 0 - nu 0‖ * Lf 0 0 a 0 0 y) - 3 * (1 / ‖y 0 - nu 1‖ * Lf 0 0 a 0 0 y) + 4 * tt a y = Lf 1 0 a 0 0 y + (4 - 7 / ‖y 0 - nu 0‖ - 3 / ‖y 0 - nu 1‖) * tt a y -/ ring
  have p := fun a i => (Epd a 0 i 0).1
  --> p : ∀ (a i : ℕ), 0 < Ea a 0 i (0 % 2)
  have r1 : ∀ a, Rapid (Lf 1 0 a 0 0) := fun a => lc_r fun i => wb_r (Epd ..) ..
  have sl : ∀ a y, ∃ (c : ℕ → ℝ) (P : ℕ → Space), (∀ x, tt a ![x,y] = lc (range (cnt a 0)) c (fun i => ga (Ea a 0 i 0) (P i)) x) ∧ ∀ x, Lf 1 0 a 0 0 ![x,y] = lc (range (cnt a 0)) c (fun i => wa 1 0 (Ea a 0 i 0) (P i)) x := fun a y => by
    --> a : ℕ;  y : Space
    --> ⊢ ∃ c P, (∀ (x : Space), tt a ![x, y] = lc (range (cnt a 0)) c (fun i => ga (Ea a 0 i 0) (P i)) x) ∧ ∀ (x : Space), Lf 1 0 a 0 0 ![x, y] = lc (range (cnt a 0)) c (fun i => wa 1 0 (Ea a 0 i 0) (P i)) x
    simp only [tt, Lf, lc, Ef, wb0, gb_sl (p _ _), wb_sl (p _ _), ← mul_assoc]; exact ⟨_, _, fun _ => rfl, fun _ => rfl⟩
  refine ⟨kk_form ee_r (pot_w ..).weight FF_s, one_pos' h, pot_w .., fun a => Lf_r .., fun a y => ?_, fun a => (r1 a).sub (es_r ee_r (FT_r a)), fun a => by ext; rw [ss, se]; ring, fun a y f hf => ?_⟩
  --> a : ℕ;  y : Space  ⊢ Trial fun x => tt a ![x, y]
  · obtain ⟨c, P, e, -⟩ := sl a y
    --> c : ℕ → ℝ;  P : ℕ → Space
    --> e : ∀ (x : Space), tt a ![x, y] = lc (range (cnt a 0)) c (fun i => ga (Ea a 0 i 0) (P i)) x
    rw [funext e]; /-> ⊢ Trial (lc (range (cnt a 0)) c fun i => ga (Ea a 0 i 0) (P i)) -/ exact lc_t fun i => ga_t (p a i) _
  --> a : ℕ;  y : Space;  f : Space → ℝ;  hf : Trial f
  --> ⊢ kk nM ee FF (pot 4 7 3) (fun x => tt a ![x, y]) f = ip (fun x => ss a ![x, y]) f
  · obtain ⟨c, P, e, e'⟩ := sl a y
    --> c : ℕ → ℝ;  P : ℕ → Space
    --> e : ∀ (x : Space), tt a ![x, y] = lc (range (cnt a 0)) c (fun i => ga (Ea a 0 i 0) (P i)) x
    --> e' : ∀ (x : Space), Lf 1 0 a 0 0 ![x, y] = lc (range (cnt a 0)) c (fun i => wa 1 0 (Ea a 0 i 0) (P i)) x
    simp only [ss, se, Matrix.cons_val_zero]
    --> ⊢ … = ip (fun x => Lf 1 0 a 0 0 ![x, y] + pot 4 7 3 x * tt a ![x, y] - es nM ee (FT a) ![x, y]) f
    rw [ip_sub ((sl0 (r1 a) _).decays₂.add ((pot_w ..).mul_rapid (sl0 (Lf_r ..) _))) (sl0 (es_r ee_r (FT_r a)) _).decays₂ hf.rapid.decays₂, kk]
    --> ⊢ form₁ (pot 4 7 3) (fun x => tt a ![x, y]) f - Fq nM ee FF (fun x => tt a ![x, y]) f = ip (fun x => Lf 1 0 a 0 0 ![x, y] + pot 4 7 3 x * Lf 0 0 a 0 0 ![x, y]) f - ip (fun x => es nM ee (FT a) ![x, y]) f
    congr 1
    --> ⊢ form₁ (pot 4 7 3) (fun x => tt a ![x, y]) f = ip (fun x => Lf 1 0 a 0 0 ![x, y] + pot 4 7 3 x * Lf 0 0 a 0 0 ![x, y]) f
    · simp only [e, e']; refine (lc_green (p a) P _ _ (pot_w ..) hf).trans ?_
      --> ⊢ ip (lc (range (cnt a 0)) c fun i x => wa 1 0 (Ea a 0 i (0 % 2)) (P i) x + pot 4 7 3 x * ga (Ea a 0 i (0 % 2)) (P i) x) f = ip (fun x => lc (range (cnt a 0)) c (fun i => wa 1 0 (Ea a 0 i 0) (P i)) x + pot 4 7 3 x * lc (range (cnt a 0)) c (fun i => ga (Ea a 0 i 0) (P i)) x) f
      congr 1; ext x; simp only [lc, mul_sum, ← sum_add_distrib]; sr; /-> x : Space;  x✝ : x✝¹ ∈ range (cnt a 0)  ⊢ c x✝¹ * (wa 1 0 (Ea a 0 x✝¹ (0 % 2)) (P x✝¹) x + pot 4 7 3 x * ga (Ea a 0 x✝¹ (0 % 2)) (P x✝¹) x) = c x✝¹ * wa 1 0 (Ea a 0 x✝¹ 0) (P x✝¹) x + pot 4 7 3 x * (c x✝¹ * ga (Ea a 0 x✝¹ 0) (P x✝¹) x) -/ ring
    --> ⊢ Fq nM ee FF (fun x => tt a ![x, y]) f = ip (fun x => es nM ee (FT a) ![x, y]) f
    · simp only [es, tp, Matrix.cons_val, mul_comm (ee _ _)]; ips; /-> ⊢ Fq nM ee FF (fun x => tt a ![x, y]) f = ∑ x ∈ range nM, FT a x y * ip (ee x) f -/ simp only [Fq, FT, Ft, lc, r0, sum_mul, mul_assoc]
theorem es_ip {ρ : ℕ → Space → ℝ} (r : ∀ p, Rapid (ρ p)) {f} (h : Decays₂ f) : ip (es nM ee ρ) f = ∑ p ∈ range nM, ip (tp (ee p) (ρ p)) f := ip_sum _ (fun p => tp_d (ee_r p) (r p)) h
theorem kap_le (a) : ip (ss a) (tt a) ≤ kap a := by
  have := (es_r (M := nM) ee_r (FT_r a)).decays₂
  --> this : Decays₂ (es nM ee (FT a))
  unfold ss s0 tt kap; ips
  --> ⊢ ip (Lf 1 0 a 0 0) (Lf 0 0 a 0 0) - 7 * ip (Lf 2 0 a 0 0) (Lf 0 0 a 0 0) - 3 * ip (Lf 2 1 a 0 0) (Lf 0 0 a 0 0) + 4 * ip (Lf 0 0 a 0 0) (Lf 0 0 a 0 0) - ip (es nM ee (FT a)) (Lf 0 0 a 0 0) ≤ LL 1 0 0 a 0 0 a 0 - 7 * LL 2 0 0 a 0 0 a 0 - 3 * LL 2 0 1 a 0 0 a 0 + 4 * LL 0 0 0 a 0 0 a 0 - ∑ p ∈ range nM, (TQ a p 1 0 - TB a p 1 0)
  simp only [LL0]; rw [es_ip (FT_r a) (Lf_d ..)]; refine sub_le_sub_left (sum_le_sum fun p _ => ?_) _
  --> p : ℕ;  x✝ : p ∈ range nM  ⊢ TQ a p 1 0 - TB a p 1 0 ≤ ip (tp (ee p) (FT a p)) (Lf 0 0 a 0 0)
  rw [ip_r0 (ee_r p) (FT_r a p) (Lf_r ..), TA0, FT, TA1]; /-> ⊢ TQ a p 1 0 - TB a p 1 0 ≤ ip (TA a p 1) (TA a p 0) -/ linarith [(abs_le.1 (TA_le a p 1 0)).1]
theorem FT_ip (a p) {g} (hg : Rapid g) : ip g (FT a p) = ∑ r ∈ range nM, FF p r * ip (tp (ee r) g) (tt a) := by
  rw [FT, Ft, ip_lc' (fun _ => (r0_r (ee_r _) (Lf_r ..)).decays₂) hg.decays₂]; sr; /-> x✝ : x✝¹ ∈ range nM  ⊢ FF p x✝¹ * ip g (r0 (ee x✝¹) (Lf 0 0 a 0 0)) = FF p x✝¹ * ip (tp (ee x✝¹) g) (tt a) -/ rw [ip_r0 (ee_r _) hg (Lf_r ..)]
theorem EO (a p q) : ip (ee p) (orb (a+1) q) = OO 0 a p q := OO_eq 0 a p q
theorem es_tp (o : ON (range nM) ee) (a g) (hg : Rapid g) {p} (hp : p ∈ range nM) : ip (tp (ee p) g) (es nM ee (orb a)) = ip g (orb a p) := by
  rw [ip_comm, es_ip (orb_r _) (tp_d (ee_r _) hg), sum_congr rfl fun q hq => by rw [ip_tp, o.o q hq p hp]]; /-> ⊢ ∑ q ∈ range nM, (if q = p then 1 else 0) * ip (orb a q) g = ip g (orb a p) -/ simp [hp, ip_comm g]
variable (h : Tl.Facts) {a : ℕ} (ha : a < 2)
include h ha
theorem dE_eq (p q) : ip (ee q) (df a p) = dE a p q := by
  unfold df dE; ips; rw [EO, FT_ip _ _ (ee_r q)]; simp only [← PQ_eq h ha]; /-> ⊢ OO 0 a q p - ∑ r ∈ range nM, FF p r * ip (tp (ee r) (ee q)) (tt a) = OO 0 a q p - ∑ x ∈ range nM, FF p x * ip (tp (ee x) (orb (js a 0) q)) (Lf (jk 0) (jc 0) a (jl 0) (jf 0)) -/ rfl
theorem cdd_le (p) : Qf (range nM) ee (df a p) (df a p) ≤ cdd a p := by
  simp only [Qf, dE_eq h ha, cdd]; unfold df; ips
  --> ⊢ ip (orb (a + 1) p) (orb (a + 1) p) - ip (FT a p) (orb (a + 1) p) - (ip (orb (a + 1) p) (FT a p) - ip (FT a p) (FT a p)) - ∑ x ∈ range nM, dE a p x * dE a p x ≤ OO (a + 1) a p p - 2 * ∑ r ∈ range nM, FF p r * PQ a 6 r p + TQ a p 1 1 + TB a p 1 1 - ∑ x ∈ range nM, dE a p x * dE a p x
  have : ip (orb (a+1) p) (FT a p) = ∑ r ∈ range nM, FF p r * PQ a 6 r p := by rw [FT_ip _ _ (orb_r _ _)]; simp only [← PQ_eq h ha]; /-> ⊢ ∑ r ∈ range nM, FF p r * ip (tp (ee r) (orb (a + 1) p)) (tt a) = ∑ x ∈ range nM, FF p x * ip (tp (ee x) (orb (js a 6) p)) (Lf (jk 6) (jc 6) a (jl 6) (jf 6)) -/ rfl
  rw [ip_comm (FT a p) (orb _ _), this, OO_eq, FT, TA1]; /-> ⊢ OO (a + 1) a p p - ∑ r ∈ range nM, FF p r * PQ a 6 r p - (∑ r ∈ range nM, FF p r * PQ a 6 r p - ip (TA a p 1) (TA a p 1)) - ∑ x ∈ range nM, dE a p x * dE a p x ≤ … -/ linarith [(abs_le.1 (TA_le a p 1 1)).2]
theorem mE_eq (o : ON (range nM) ee) {p} (hp : p ∈ range nM) (q) : ip (tp (ee p) (ee q)) (mf a) = mE a p q := by
  have := (es_r (M := nM) ee_r (orb_r (a+1))).decays₂
  --> this : Decays₂ (es nM ee (orb (a + 1)))
  unfold mf s0 tt mE; ips; rw [es_tp o _ _ (ee_r q) hp, EO, one_div_mul_eq_div]; simp only [← PQ_eq h ha]; rfl
theorem cR_le (o : ON (range nM) ee) : nr (fun y => mf a y + sw (mf a) y) ≤ cR a := by
  let D C := lc (range 3) (tc C) fun j => Lf (tk C j) C a (tl C j) 0
  have Dd : ∀ C, Decays₂ (D C) := fun C => lc_d fun _ => Lf_d ..
  have Dn : ∀ C, nr (fun y => D C y + sw (D C) y) ≤ 2 * dN a C := fun C => (nr_add (Dd C) (sw_d (Dd C))).trans (by
    --> C : ℕ  ⊢ nr (D C) + nr (sw (D C)) ≤ 2 * dN a C
    have k : ∀ j, tk C j ≠ 3 := fun j => by unfold tk; /-> j : ℕ  ⊢ (if j = 0 then 1 - C else if j = 1 then 2 else 0) ≠ 3 -/ split_ifs <;> omega
    rw [nr, nr, ip_sw, ← two_mul, ip_ll (fun _ => Lf_d ..) (fun _ => Lf_d ..)]; simp only [LL_eq (k _) (fun h => absurd h (k _))]; /-> ⊢ 2 * √(∑ x ∈ range 3, tc C x * ∑ x_1 ∈ range 3, tc C x_1 * LL (tk C x) (tk C x_1) C a (tl C x) 0 a (tl C x_1)) ≤ 2 * dN a C -/ rfl)
  let X f := lc (range 3) xc fun j => Lf 0 0 a (j+1) f
  have Xd : ∀ f, Decays₂ (X f) := fun C => lc_d fun _ => Lf_d ..
  have Xs : sw (X 0) = X 1 := by simp only [X, ← Lf_sw]; /-> ⊢ sw (lc (range 3) xc fun j => Lf 0 0 a (j + 1) 0) = lc (range 3) xc fun j => sw (Lf 0 0 a (j + 1) 0) -/ rfl
  have Ed := (es_r (M := nM) ee_r (orb_r (a+1))).decays₂
  --> Ed : Decays₂ (es nM ee (orb (a + 1)))
  have e : mf a = fun y => (X 0 y - es nM ee (orb (a+1)) y) + D 0 y + D 1 y := by
    ext y; simp [mf, s0, X, D, lc, sum_range_succ, xc, tc, tk, tl, Lf_C]; /-> y : Config 2  ⊢ Lf 1 0 a 0 0 y - 7 * Lf 2 0 a 0 0 y - 3 * Lf 2 1 a 0 0 y + 4 * tt a y + 2⁻¹ * Lf 0 0 a 1 0 y - es nM ee (orb (a + 1)) y = 2⁻¹ * Lf 0 0 a 1 0 y + Lf 0 0 a 2 0 y + Lf 0 0 a 3 0 y - es nM ee (orb (a + 1)) y + (Lf 1 0 a 0 0 y + -(7 * Lf 2 0 a 0 0 y) + -Lf 0 0 a 2 0 y) + (4 * Lf 0 0 a 0 0 y + -(3 * Lf 2 1 a 0 0 y) + -Lf 0 0 a 3 0 y) -/ ring
  have XX : ∀ f, ∑ i ∈ range 3, xc i * ∑ j ∈ range 3, xc j * LL 0 0 0 a (i+1) f a (j+1) = ip (X f) (X 0) := fun f => by rw [ip_ll (fun _ => Lf_d ..) (fun _ => Lf_d ..)]; /-> f : ℕ  ⊢ ∑ i ∈ range 3, xc i * ∑ j ∈ range 3, xc j * LL 0 0 0 a (i + 1) f a (j + 1) = ∑ i ∈ range 3, xc i * ∑ j ∈ range 3, xc j * ip (Lf 0 0 a (i + 1) f) (Lf 0 0 a (j + 1) 0) -/ simp only [LL0]
  have XE : ∀ f < 2, ∑ i ∈ range 3, xc i * ∑ p ∈ range nM, PQ a (7+2*i+f) p p = ip (es nM ee (orb (a+1))) (X f) := fun f hf => by
    --> f : ℕ;  hf : f < 2
    --> ⊢ ∑ i ∈ range 3, xc i * ∑ p ∈ range nM, PQ a (7 + 2 * i + f) p p = ip (es nM ee (orb (a + 1))) (X f)
    rw [ip_lc' (fun _ => Lf_d ..) Ed]; refine sum_congr rfl fun i hi => ?_
    --> i : ℕ;  hi : i ∈ range 3
    --> ⊢ xc i * ∑ p ∈ range nM, PQ a (7 + 2 * i + f) p p = xc i * ip (es nM ee (orb (a + 1))) (Lf 0 0 a (i + 1) f)
    rw [es_ip (orb_r _) (Lf_d ..)]; simp only [← PQ_eq h ha]; rw [mem_range] at hi; /-> hi : i < 3  ⊢ xc i * ∑ x ∈ range nM, ip (tp (ee x) (orb (js a (7 + 2 * i + f)) x)) (Lf (jk (7 + 2 * i + f)) (jc (7 + 2 * i + f)) a (jl (7 + 2 * i + f)) (jf (7 + 2 * i + f))) = xc i * ∑ p ∈ range nM, ip (tp (ee p) (orb (a + 1) p)) (Lf 0 0 a (i + 1) f) -/ interval_cases i <;> interval_cases f <;> rfl
  have E1 : ∑ p ∈ range nM, OO (a+1) a p p = ip (es nM ee (orb (a+1))) (es nM ee (orb (a+1))) := by
    rw [es_ip (orb_r _) Ed]; sr; /-> x✝ : x✝¹ ∈ range nM  ⊢ OO (a + 1) a x✝¹ x✝¹ = ip (tp (ee x✝¹) (orb (a + 1) x✝¹)) (es nM ee (orb (a + 1))) -/ rw [es_tp o _ _ (orb_r _ _) ‹_›, OO_eq]
  have E2 : ∑ p ∈ range nM, ∑ q ∈ range nM, OO 0 a q p * OO 0 a p q = ip (es nM ee (orb (a+1))) (sw (es nM ee (orb (a+1)))) := by
    rw [es_ip (orb_r _) (sw_d Ed)]; refine sum_congr rfl fun p _ => ?_
    --> p : ℕ;  x✝ : p ∈ range nM
    --> ⊢ ∑ q ∈ range nM, OO 0 a q p * OO 0 a p q = ip (tp (ee p) (orb (a + 1) p)) (sw (es nM ee (orb (a + 1))))
    rw [← ip_sw, sw_sw, sw_tp, ip_comm, es_ip (orb_r _) (by fun_prop)]; sr; /-> x✝ : x✝¹ ∈ range nM  ⊢ OO 0 a x✝¹ p * OO 0 a p x✝¹ = ip (tp (ee x✝¹) (orb (a + 1) x✝¹)) (tp (orb (a + 1) p) (ee p)) -/ rw [ip_tp, EO, ip_comm, EO]
  clear_value X D
  generalize es nM ee (orb (a+1)) = E at *
  --> E : Config 2 → ℝ;  Ed : Decays₂ E;  e : mf a = fun y => X 0 y - E y + D 0 y + D 1 y
  --> XE : ∀ f < 2, ∑ i ∈ range 3, xc i * ∑ p ∈ range nM, PQ a (7 + 2 * i + f) p p = ip E (X f)
  --> E1 : ∑ p ∈ range nM, OO (a + 1) a p p = ip E E
  --> E2 : ∑ p ∈ range nM, ∑ q ∈ range nM, OO 0 a q p * OO 0 a p q = ip E (sw E)
  have N : nr (fun y => X 0 y - E y + (X 1 y - sw E y)) = xN a := by
    have := sw_d Ed
    --> this : Decays₂ (sw E)
    unfold nr xN; congr 1
    --> ⊢ (ip (fun y => X 0 y - E y + (X 1 y - sw E y)) …) = 2 * (∑ f ∈ range 2, (∑ i ∈ range 3, xc i * ∑ j ∈ range 3, xc j * LL 0 0 0 a (i + 1) f a (j + 1) - 2 * ∑ i ∈ range 3, xc i * ∑ p ∈ range nM, PQ a (7 + 2 * i + f) p p) + ∑ p ∈ range nM, OO (a + 1) a p p + ∑ p ∈ range nM, ∑ q ∈ range nM, OO 0 a q p * OO 0 a p q)
    rw [sum_range_succ _ 1, sum_range_one, XX, XX, XE 0 (by simp), XE 1 (by simp), E1, E2]; ips
    --> ⊢ ip (X 0) (X 0) - ip E (X 0) + (ip (X 1) (X 0) - ip (sw E) (X 0)) - (ip (X 0) E - ip E E + (ip (X 1) E - ip (sw E) E)) + (ip (X 0) (X 1) - ip E (X 1) + (ip (X 1) (X 1) - ip (sw E) (X 1)) - (ip (X 0) (sw E) - ip E (sw E) + (ip (X 1) (sw E) - ip (sw E) (sw E)))) = 2 * (ip (X 0) (X 0) - 2 * ip E (X 0) + (ip (X 1) (X 0) - 2 * ip E (X 1)) + ip E E + ip E (sw E))
    have a1 := ip_sw (X 0) (X 0); have a2 := ip_sw E E; have a3 := ip_sw E (X 0); have a4 := ip_sw (sw E) (X 0)
    --> a1 : ip (sw (X 0)) (sw (X 0)) = ip (X 0) (X 0);  a2 : ip (sw E) (sw E) = ip E E
    --> a3 : ip (sw E) (sw (X 0)) = ip E (X 0);  a4 : ip (sw (sw E)) (sw (X 0)) = ip (sw E) (X 0)
    simp only [Xs, sw_sw] at a1 a3 a4
    --> a1 : ip (X 1) (X 1) = ip (X 0) (X 0);  a3 : ip (sw E) (X 1) = ip E (X 0)
    --> a4 : ip E (X 1) = ip (sw E) (X 0)
    linarith [ip_comm E (X 0), ip_comm E (X 1), ip_comm (sw E) (X 0), ip_comm (sw E) (X 1), ip_comm (X 0) (X 1), ip_comm E (sw E)]
  rw [show (fun y => mf a y + sw (mf a) y) = fun y => (X 0 y - E y + (X 1 y - sw E y)) + (D 0 y + sw (D 0) y) + (D 1 y + sw (D 1) y) by ext y; simp only [e, ← Xs, sw]; /-> y : Config 2  ⊢ X 0 y - E y + D 0 y + D 1 y + (X 0 ![y 1, y 0] - E ![y 1, y 0] + D 0 ![y 1, y 0] + D 1 ![y 1, y 0]) = X 0 y - E y + (X 0 ![y 1, y 0] - E ![y 1, y 0]) + (D 0 y + D 0 ![y 1, y 0]) + (D 1 y + D 1 ![y 1, y 0]) -/ ring]
  --> ⊢ (nr fun y => X 0 y - E y + (X 1 y - sw E y) + (D 0 y + sw (D 0) y) + (D 1 y + sw (D 1) y)) ≤ cR a
  exact (nr_add (by fun_prop) (by fun_prop)).trans (add_le_add ((nr_add (by fun_prop) (by fun_prop)).trans (add_le_add N.le (Dn 0))) (Dn 1))
end L
end
end

-- Module Temple
section
noncomputable section
namespace L
open QM Finset
variable {n M : ℕ} {ψ : Config 4 → ℝ} {ε : ℝ} {e : ℕ → Space → ℝ} {ι κ : Type} [DecidableEq ι]
def ad (Φ : Config n → ℝ) (k : ℝ) (s : Finset ι) (c : ι → ℝ) (w : ι → Config n → ℝ) (x : Config n) := Φ x + k * lc s c w x
theorem ad_r {Φ : Config n → ℝ} {k c} {s : Finset ι} {w} (h : Rapid Φ) (hw : ON s w) : Rapid (ad Φ k s c w) := h.add ((lc_r hw.r).const_mul _)
theorem R0_ad {Φ : Config (n+1) → ℝ} {k c p} {s : Finset ι} {w} (h : Rapid Φ) (he : ON (range M) e) (hw : ON s w) (hp : p ∈ range M) :
    R0 (ad Φ k (range M ×ˢ s) c (cw e w)) (e p) = ad (R0 Φ (e p)) k s (fun i => c (p,i)) w := by
  ext z
  --> z : Config n
  --> ⊢ R0 (ad Φ k (range M ×ˢ s) c (cw e w)) (e p) z = ad (R0 Φ (e p)) k s (fun i => c (p, i)) w z
  have := (sl0 h z).decays₂; have := he.d
  --> this✝ : Decays₂ fun x => Φ (Matrix.vecCons x z);  this : ∀ (i : ℕ), Decays₂ (e i)
  simp only [R0, ad]
  --> ⊢ (ip (e p) fun x => Φ (Matrix.vecCons x z) + k * lc (range M ×ˢ s) c (cw e w) (Matrix.vecCons x z)) = (ip (e p) fun x => Φ (Matrix.vecCons x z)) + k * lc s (fun i => c (p, i)) w z
  have : ∀ x, lc (range M ×ˢ s) c (cw e w) (Matrix.vecCons x z) = lc (range M) (fun p => lc s (fun i => c (p,i)) w z) e x := fun x => by
    --> x : Space
    --> ⊢ lc (range M ×ˢ s) c (cw e w) (Matrix.vecCons x z) = lc (range M) (fun p => lc s (fun i => c (p, i)) w z) e x
    simp only [lc, sum_product, sum_mul]; sr; simp [cw, cp]; /-> x✝² : x✝³ ∈ range M;  x✝¹ : ι;  x✝ : x✝¹ ∈ s  ⊢ c (x✝³, x✝¹) * (e x✝³ x * w x✝¹ fun i => z i) = c (x✝³, x✝¹) * w x✝¹ z * e x✝³ x -/ ring
  simp only [this]; ips; /-> ⊢ … + k * ip (e p) (lc (range M) (fun p => lc s (fun i => c (p, i)) w z) e) = (ip (e p) fun x => Φ (Matrix.vecCons x z)) + k * lc s (fun i => c (p, i)) w z -/ rw [he.co _ hp]
theorem quad_ad {s : Finset ι} {w : ι → Config n → ℝ} (hw : ON s w) (t : Finset κ) {Y Z : κ → Config n → ℝ} (hY : ∀ i, Rapid (Y i)) {k} {c : κ → ι → ℝ}
    (hZ : ∀ i ∈ t, Z i = ad (Y i) k s (c i) w) (K : κ → κ → ℝ) (hK : ∀ i ∈ t, ∀ j ∈ t, K i j = K j i) :
    ∑ i ∈ t, ∑ j ∈ t, K i j * ip (Z i) (Z j) = ∑ i ∈ t, ∑ j ∈ t, K i j * ip (Y i) (Y j) + ∑ i ∈ t, ∑ a ∈ s, (∑ j ∈ t, K i j * c j a) * (2 * k * ip (w a) (Y i) + k^2 * c i a) := by
  let X i j := ∑ a ∈ s, K i j * c j a * (2 * k * ip (w a) (Y i) + k^2 * c i a)
  have : ∀ i ∈ t, ∀ j ∈ t, K i j * ip (Z i) (Z j) = K i j * ip (Y i) (Y j) + (X i j + X j i) / 2 := fun i hi j hj => by
    --> i : κ;  hi : i ∈ t;  j : κ;  hj : j ∈ t
    --> ⊢ K i j * ip (Z i) (Z j) = K i j * ip (Y i) (Y j) + (X i j + X j i) / 2
    have := hw.d
    --> this : ∀ (i : ι), Decays₂ (w i)
    rw [hZ i hi, hZ j hj]; unfold ad; ips
    --> ⊢ K i j * (ip (Y i) (Y j) + k * ip (lc s (c i) w) (Y j) + k * (ip (Y i) (lc s (c j) w) + k * ip (lc s (c i) w) (lc s (c j) w))) = …
    rw [ip_lc hw.d (lc_d hw.d), ip_lc hw.d (hY j).decays₂, ip_lc' hw.d (hY i).decays₂]
    --> ⊢ K i j * (ip (Y i) (Y j) + k * ∑ i_1 ∈ s, c i i_1 * ip (w i_1) (Y j) + k * (∑ i_1 ∈ s, c j i_1 * ip (Y i) (w i_1) + k * ∑ i_1 ∈ s, c i i_1 * ip (w i_1) (lc s (c j) w))) = …
    simp +contextual only [hw.co, X, hK j hj i hi, ip_comm (Y i) (w _)]
    --> ⊢ K i j * (… + k * (∑ x ∈ s, c j x * ip (w x) (Y i) + k * ∑ x ∈ s, c i x * c j x)) = K i j * ip (Y i) (Y j) + (∑ a ∈ s, K i j * c j a * (2 * k * ip (w a) (Y i) + k ^ 2 * c i a) + ∑ x ∈ s, K i j * c i x * (2 * k * ip (w x) (Y j) + k ^ 2 * c j x)) / 2
    simp only [mul_add, mul_sum, add_assoc, ← sum_add_distrib, sum_div]; congr 1; sr; /-> x✝¹ : ι;  x✝ : x✝¹ ∈ s  ⊢ K i j * (k * (c i x✝¹ * ip (w x✝¹) (Y j))) + (K i j * (k * (c j x✝¹ * ip (w x✝¹) (Y i))) + K i j * (k * (k * (c i x✝¹ * c j x✝¹)))) = (K i j * c j x✝¹ * (2 * k * ip (w x✝¹) (Y i)) + (K i j * c j x✝¹ * (k ^ 2 * c i x✝¹) + (K i j * c i x✝¹ * (2 * k * ip (w x✝¹) (Y j)) + K i j * c i x✝¹ * (k ^ 2 * c j x✝¹)))) / 2 -/ ring
  rw [sum_congr rfl fun i hi => sum_congr rfl (this i hi)]
  --> ⊢ ∑ i ∈ t, ∑ x ∈ t, (K i x * ip (Y i) (Y x) + (X i x + X x i) / 2) = …
  simp only [sum_add_distrib, ← sum_div]
  --> ⊢ ∑ x ∈ t, ∑ x_1 ∈ t, K x x_1 * ip (Y x) (Y x_1) + (∑ x ∈ t, ∑ x_1 ∈ t, X x x_1 + ∑ x ∈ t, ∑ x_1 ∈ t, X x_1 x) / 2 = ∑ x ∈ t, ∑ x_1 ∈ t, K x x_1 * ip (Y x) (Y x_1) + …
  rw [sum_comm (f := fun i j => X j i), add_self_div_two]; congr 1
  --> ⊢ ∑ x ∈ t, ∑ x_1 ∈ t, X x x_1 = …
  refine sum_congr rfl fun i _ => ?_
  --> i : κ;  x✝ : i ∈ t
  --> ⊢ ∑ x ∈ t, X i x = ∑ a ∈ s, (∑ j ∈ t, K i j * c j a) * (2 * k * ip (w a) (Y i) + k ^ 2 * c i a)
  simp only [X, sum_mul]; /-> ⊢ ∑ x ∈ t, ∑ a ∈ s, K i x * c x a * … = ∑ x ∈ s, ∑ i_1 ∈ t, K i i_1 * c i_1 x * (2 * k * ip (w x) (Y i) + k ^ 2 * c i x) -/ exact sum_comm
def w4 (e : ℕ → Space → ℝ) := cw e (cw e (ww e))
def amp (e : ℕ → Space → ℝ) (ψ : Config 4 → ℝ) : T4 := fun p q r s => ip (w4 e (p,q,r,s)) ψ
theorem w4_e (p q r s x) : w4 e (p,q,r,s) x = e p (x 0) * (e q (x 1) * (e r (x 2) * e s (x 3))) := rfl
def A4 (M : ℕ) (e : ℕ → Space → ℝ) (ψ : Config 4 → ℝ) (k : ℝ) (c : T4) := ad ψ k (range M ×ˢ range M ×ˢ PP M) (fun I => c I.1 I.2.1 I.2.2.1 I.2.2.2) (cw e (cw e (ww e)))
theorem A4_e (k c x) : A4 M e ψ k c x = ψ x + k * dot M c fun p q r s => e p (x 0) * (e q (x 1) * (e r (x 2) * e s (x 3))) := by
  simp only [A4, ad, lc, PP, sum_product]; /-> ⊢ ψ x + k * ∑ x_1 ∈ range M, ∑ x_2 ∈ range M, ∑ x_3 ∈ range M, ∑ x_4 ∈ range M, c x_1 x_2 x_3 x_4 * cw e (cw e (ww e)) (x_1, x_2, x_3, x_4) x = … -/ rfl
def t23 (c : T4) : T4 := fun p q r s => c p r q s
theorem ps_A4 (k c) : ps (A4 M e ψ k c) = A4 M e (ps ψ) k (t23 c) := by
  ext x; simp only [ps, A4_e]; congr 2; rw [dot, S23]; /-> x : Config 4  ⊢ (S4 M fun p q r s => c p r q s * (e p (![x 0, x 2, x 1, x 3] 0) * (e r (![x 0, x 2, x 1, x 3] 1) * (e q (![x 0, x 2, x 1, x 3] 2) * e s (![x 0, x 2, x 1, x 3] 3))))) = dot M (t23 c) fun p q r s => e p (x 0) * (e q (x 1) * (e r (x 2) * e s (x 3))) -/ exact Sc (by intros; simp only [t23, Matrix.cons_val]; /-> a✝³ : p✝ < M;  a✝² : q✝ < M;  a✝¹ : r✝ < M;  a✝ : s✝ < M  ⊢ c p✝ r✝ q✝ s✝ * (e p✝ (x 0) * (e r✝ (x 2) * (e q✝ (x 1) * e s✝ (x 3)))) = c p✝ r✝ q✝ s✝ * (e p✝ (x 0) * (e q✝ (x 1) * (e r✝ (x 2) * e s✝ (x 3)))) -/ ring)
theorem amp_ps (p q r s) : amp e (ps ψ) p q r s = amp e ψ p r q s := relab ![0,2,1,3] _ _ fun x => by simp only [w4_e, ps, Function.comp, Matrix.cons_val, eta4]; /-> ⊢ e p (x 0) * (e q (x 2) * (e r (x 1) * e s (x 3))) * ψ x = e p (x 0) * (e r (x 1) * (e q (x 2) * e s (x 3))) * ψ x -/ ring
theorem c4 {α} (x : Fin 4 → α) (a b c d : Fin 4) : x ∘ ![a,b,c,d] = ![x a, x b, x c, x d] := by ext i; /-> i : Fin (Nat.succ 0).succ.succ.succ  ⊢ (x ∘ ![a, b, c, d]) i = ![x a, x b, x c, x d] i -/ fin_cases i <;> rfl
theorem St.a12 (S : St ψ ε) (p q r s) : amp e ψ p q r s = -amp e ψ q p r s := by
  simp only [amp, ip, ← integral_neg]; /-> ⊢ ∫ (x : Config (2 + 1 + 1)), w4 e (p, q, r, s) x * ψ x = ∫ (a : Config (2 + 1 + 1)), -(w4 e (q, p, r, s) a * ψ a) -/ exact relab ![1,0,2,3] _ _ fun x => by rw [c4, S.a]; simp only [w4_e, Matrix.cons_val, eta4]; /-> x : Fin (Nat.succ 0).succ.succ.succ → Space  ⊢ e p (x 1) * (e q (x 0) * (e r (x 2) * e s (x 3))) * -ψ x = -(e q (x 0) * (e p (x 1) * (e r (x 2) * e s (x 3))) * ψ x) -/ ring
theorem St.a34 (S : St ψ ε) (p q r s) : amp e ψ p q r s = -amp e ψ p q s r := by
  simp only [amp, ip, ← integral_neg]; /-> ⊢ ∫ (x : Config (2 + 1 + 1)), w4 e (p, q, r, s) x * ψ x = ∫ (a : Config (2 + 1 + 1)), -(w4 e (p, q, s, r) a * ψ a) -/ exact relab ![0,1,3,2] _ _ fun x => by rw [c4, S.b]; simp only [w4_e, Matrix.cons_val, eta4]; /-> x : Fin (Nat.succ 0).succ.succ.succ → Space  ⊢ e p (x 0) * (e q (x 1) * (e r (x 3) * e s (x 2))) * -ψ x = -(e p (x 0) * (e q (x 1) * (e s (x 2) * e r (x 3))) * ψ x) -/ ring
theorem St.aT (S : St ψ ε) (p q r s) : amp e ψ p q r s = ε * amp e ψ r s p q := by
  simp only [amp, ip, ← integral_const_mul]; /-> ⊢ ∫ (x : Config (2 + 1 + 1)), w4 e (p, q, r, s) x * ψ x = ∫ (a : Config (2 + 1 + 1)), ε * (w4 e (r, s, p, q) a * ψ a) -/ exact relab ![2,3,0,1] _ _ fun x => by rw [c4, S.f]; simp only [w4_e, Matrix.cons_val, eta4]; /-> x : Fin (Nat.succ 0).succ.succ.succ → Space  ⊢ e p (x 2) * (e q (x 3) * (e r (x 0) * e s (x 1))) * (ε * ψ x) = ε * (e r (x 0) * (e s (x 1) * (e p (x 2) * e q (x 3))) * ψ x) -/ ring
variable (he : ON (range M) e)
include he
theorem amp3 (h : Rapid ψ) (p q r s) : ip (cw e (ww e) (q,r,s)) (R0 ψ (e p)) = amp e ψ p q r s := (ip_cp (he.r _) ((he.cw he.ww).r _) h).symm
theorem amp2 (h : Rapid ψ) (p q r s) : ip (ww e (r,s)) (Y (ps ψ) (tp (e p) (e q))) = amp e ψ p q r s := by
  rw [Y_ps h (he.r _) (he.r _), ← amp3 he h]; /-> ⊢ ip (ww e (r, s)) (R0 (R0 ψ (e p)) (e q)) = ip (cw e (ww e) (q, r, s)) (R0 ψ (e p)) -/ exact (ip_cp (he.r _) (he.ww.r _) (R0_r h (he.r _))).symm
theorem A4_r (h : Rapid ψ) (k c) : Rapid (A4 M e ψ k c) := ad_r h (he.cw (he.cw he.ww))
theorem GB_ad (h : Rapid ψ) (k c) {K : T4} (hK : ∀ p q r s, K p q r s = K r s p q) :
    dot M K (GA e (ps (A4 M e ψ k c))) = dot M K (GA e (ps ψ)) + dot M (mm M K c) fun p q r s => 2 * k * amp e ψ p q r s + k^2 * c p q r s := by
  have := quad_ad he.ww (PP M) (Y := fun I => Y (ps ψ) (tp (e I.1) (e I.2))) (Z := fun I => Y (ps (A4 M e ψ k c)) (tp (e I.1) (e I.2)))
    (fun I => Y_r (ps_r h) (he.ww.d I)) (k := k) (c := fun I J => c I.1 I.2 J.1 J.2) (fun I hI => by
      --> I : ℕ × ℕ;  hI : I ∈ PP M
      --> ⊢ Y (ps (A4 M e ψ k c)) (tp (e I.1) (e I.2)) = ad (Y (ps ψ) (tp (e I.1) (e I.2))) k (PP M) (fun J => c I.1 I.2 J.1 J.2) (ww e)
      rw [PP, mem_product] at hI
      --> hI : I.1 ∈ range M ∧ I.2 ∈ range M
      rw [Y_ps h (he.r _) (he.r _), Y_ps (A4_r he h k c) (he.r _) (he.r _), A4, R0_ad h he (he.cw he.ww) hI.1, R0_ad (R0_r h (he.r _)) he he.ww hI.2])
    (fun I J => K I.1 I.2 J.1 J.2) (fun _ _ _ _ => hK _ _ _ _)
  --> this : ∑ i ∈ PP M, ∑ j ∈ PP M, K i.1 i.2 j.1 j.2 * ip (Y (ps (A4 M e ψ k c)) (tp (e i.1) (e i.2))) (Y (ps (A4 M e ψ k c)) (tp (e j.1) (e j.2))) = ∑ i ∈ PP M, ∑ j ∈ PP M, K i.1 i.2 j.1 j.2 * ip (Y (ps ψ) (tp (e i.1) (e i.2))) (Y (ps ψ) (tp (e j.1) (e j.2))) + ∑ i ∈ PP M, ∑ a ∈ PP M, (∑ j ∈ PP M, K i.1 i.2 j.1 j.2 * c j.1 j.2 a.1 a.2) * (2 * k * ip (ww e a) (Y (ps ψ) (tp (e i.1) (e i.2))) + k ^ 2 * c i.1 i.2 a.1 a.2)
  simp only [PP, sum_product, amp2 he h] at this
  exact this
def sig (M : ℕ) (c0 : ℝ) (F : ℕ → ℕ → ℝ) (A B c : T4) : T4 := fun p q r s => c0 * c p q r s + (∑ t ∈ range M, F p t * c t q r s) + mm M A (t23 c) p r q s + mm M B c p q r s
theorem hh_ad (h : Rapid ψ) (k c c0) {F : ℕ → ℕ → ℝ} {A B : T4} (hF : ∀ p q, F p q = F q p) (hA : ∀ p q r s, A p q r s = A r s p q) (hB : ∀ p q r s, B p q r s = B r s p q) :
    hh M e c0 F A B (A4 M e ψ k c) = hh M e c0 F A B ψ + dot M (sig M c0 F A B c) fun p q r s => 2 * k * amp e ψ p q r s + k^2 * c p q r s := by
  have b := GB_ad he h k c hB
  --> b : dot M B (GA e (ps (A4 M e ψ k c))) = dot M B (GA e (ps ψ)) + dot M (mm M B c) fun p q r s => 2 * k * amp e ψ p q r s + k ^ 2 * c p q r s
  have a := GB_ad he (ps_r h) k (t23 c) hA
  --> a : dot M A (GA e (ps (A4 M e (ps ψ) k (t23 c)))) = dot M A (GA e (ps (ps ψ))) + dot M (mm M A (t23 c)) fun p q r s => 2 * k * amp e (ps ψ) p q r s + k ^ 2 * t23 c p q r s
  rw [← ps_A4, ps_ps, ps_ps] at a
  --> a : dot M A (GA e (A4 M e ψ k c)) = dot M A (GA e ψ) + …
  conv at a => rhs; rhs; rw [dot, S23]; simp only [amp_ps, t23]
  --> a : dot M A (GA e (A4 M e ψ k c)) = dot M A (GA e ψ) + S4 M fun p q r s => mm M A (t23 c) p r q s * (2 * k * amp e ψ p q r s + k ^ 2 * c p q r s)
  have f := quad_ad (he.cw he.ww) (range M) (Y := fun p => R0 ψ (e p)) (Z := fun p => R0 (A4 M e ψ k c) (e p)) (fun p => R0_r h (he.r p)) (fun p hp => R0_ad h he (he.cw he.ww) hp) F (fun _ _ _ _ => hF _ _)
  --> f : ∑ i ∈ range M, ∑ j ∈ range M, F i j * ip (R0 (A4 M e ψ k c) (e i)) (R0 (A4 M e ψ k c) (e j)) = ∑ i ∈ range M, ∑ j ∈ range M, F i j * ip (R0 ψ (e i)) (R0 ψ (e j)) + ∑ i ∈ range M, ∑ a ∈ range M ×ˢ PP M, (∑ j ∈ range M, F i j * c (j, a).1 (j, a).2.1 (j, a).2.2.1 (j, a).2.2.2) * (2 * k * ip (cw e (ww e) a) (R0 ψ (e i)) + k ^ 2 * c (i, a).1 (i, a).2.1 (i, a).2.2.1 (i, a).2.2.2)
  have n := quad_ad (he.cw (he.cw he.ww)) {0} (Y := fun _ : ℕ => ψ) (Z := fun _ => A4 M e ψ k c) (k := k) (c := fun _ I => c I.1 I.2.1 I.2.2.1 I.2.2.2) (fun _ => h) (fun _ _ => rfl) (fun _ _ => c0) (by simp)
  --> n : ∑ i ∈ {0}, ∑ j ∈ {0}, c0 * ip (A4 M e ψ k c) (A4 M e ψ k c) = ∑ i ∈ {0}, ∑ j ∈ {0}, c0 * ip ψ ψ + ∑ i ∈ {0}, ∑ a ∈ range M ×ˢ range M ×ˢ PP M, (∑ j ∈ {0}, c0 * c a.1 a.2.1 a.2.2.1 a.2.2.2) * (2 * k * ip (cw e (cw e (ww e)) a) ψ + k ^ 2 * c a.1 a.2.1 a.2.2.1 a.2.2.2)
  simp only [PP, sum_product, amp3 he h, sum_singleton] at f n
  --> f : … = … + ∑ i ∈ range M, ∑ x ∈ range M, ∑ x_1 ∈ range M, ∑ x_2 ∈ range M, (∑ x_3 ∈ range M, F i x_3 * c x_3 x x_1 x_2) * (2 * k * amp e ψ i x x_1 x_2 + k ^ 2 * c i x x_1 x_2)
  --> n : … = c0 * ip ψ ψ + ∑ x ∈ range M, ∑ x_1 ∈ range M, ∑ x_2 ∈ range M, ∑ x_3 ∈ range M, c0 * c x x_1 x_2 x_3 * (2 * k * ip (cw e (cw e (ww e)) (x, x_1, x_2, x_3)) ψ + k ^ 2 * c x x_1 x_2 x_3)
  unfold hh sig; rw [dadd, dadd, dadd, a, b, n]
  simp only [d2, g1, f, dot, S4, amp, w4]; ring
def an (f : T4) : T4 := fun p q r s => (f p q r s - f q p r s - f p q s r + f q p s r) / 4
omit he in theorem dan (f : T4) {h : T4} (a : ∀ p q r s, h p q r s = -h q p r s) (b : ∀ p q r s, h p q r s = -h p q s r) : dot M (an f) h = dot M f h := by
  unfold an; rw [ddiv, dadd, dsub, dsub, d12 f a, d34 f b, dS f fun p q r s => by rw [a, b, neg_neg]]; /-> ⊢ (dot M f h - -dot M f h - -dot M f h + dot M f h) / 4 = dot M f h -/ ring
def sy (f : T4) : T4 := fun p q r s => (f p q r s + f r s p q) / 2
omit he in theorem sy_s (f : T4) (p q r s) : sy f p q r s = sy f r s p q := by simp [sy, add_comm]
omit he in theorem dsy (f : T4) {h : T4} (a : ∀ p q r s, h p q r s = h r s p q) : dot M (sy f) h = dot M f h := by
  unfold sy; rw [ddiv, dadd, dT f a]; /-> ⊢ (dot M f h + dot M f h) / 2 = dot M f h -/ ring
theorem temple (h2 : 1 < M) {c0 g : ℝ} {F : ℕ → ℕ → ℝ} {A B c x σ : T4} (hF : ∀ p q, F p q = F q p) (hA : ∀ p q r s, A p q r s = A r s p q) (hB : ∀ p q r s, B p q r s = B r s p q)
    (hc : c = sy (an x)) (c1 : c 0 1 0 1 ≠ 0) (g0 : 0 < g) (hσ : ∀ p < M, ∀ q < M, ∀ r < M, ∀ s < M, sig M c0 F A B c p q r s = σ p q r s)
    (res : S4 M (fun p q r s => sy (an σ) p q r s ^ 2) ≤ g * dot M σ c)
    (gap : ∀ ψ ε, St ψ ε → amp e ψ 0 1 0 1 = 0 → g * ip ψ ψ ≤ hh M e c0 F A B ψ) (S : St ψ ε) : 0 ≤ hh M e c0 F A B ψ := by
  rcases S.e with rfl | rfl
  swap
  --> S : St ψ (-1)
  · exact (mul_nonneg g0.le (ip_nn _)).trans (gap _ _ S (by linarith [S.aT (e := e) 0 1 0 1]))
  --> S : St ψ 1
  have o := he.cw (he.cw he.ww)
  --> o : ON (range M ×ˢ range M ×ˢ PP M) (cw e (cw e (ww e)))
  obtain ⟨k, hk⟩ : ∃ k, amp e ψ 0 1 0 1 = k * c 0 1 0 1 := ⟨_, (div_mul_cancel₀ _ c1).symm⟩
  have S' : St (A4 M e ψ (-k) c) 1 := by
    refine ⟨A4_r he S.r _ _, ?_, ?_, ?_, .inl rfl⟩ <;> intro a b c' d <;> simp only [A4_e, Matrix.cons_val]
    --> a b c' d : Space
    --> ⊢ (ψ ![b, a, c', d] + -k * dot M c fun p q r s => e p b * (e q a * (e r c' * e s d))) = -(ψ ![a, b, c', d] + -k * dot M c fun p q r s => e p a * (e q b * (e r c' * e s d)))
    · rw [S.a, neg_add, ← mul_neg, ← dneg, dot, S12]; congr 2; /-> ⊢ (S4 M fun p q r s => c q p r s * (e q b * (e p a * (e r c' * e s d)))) = dot M c fun p q r s => -(e p a * (e q b * (e r c' * e s d))) -/ exact Sc (by intros; simp only [hc, sy, an]; ring)
    --> a b c' d : Space
    --> ⊢ (ψ ![a, b, d, c'] + -k * dot M c fun p q r s => e p a * (e q b * (e r d * e s c'))) = -(ψ ![a, b, c', d] + -k * dot M c fun p q r s => e p a * (e q b * (e r c' * e s d)))
    · rw [S.b, neg_add, ← mul_neg, ← dneg, dot, S34]; congr 2; /-> ⊢ (S4 M fun p q r s => c p q s r * (e p a * (e q b * (e s d * e r c')))) = dot M c fun p q r s => -(e p a * (e q b * (e r c' * e s d))) -/ exact Sc (by intros; simp only [hc, sy, an]; ring)
    --> a b c' d : Space
    --> ⊢ (ψ ![c', d, a, b] + -k * dot M c fun p q r s => e p c' * (e q d * (e r a * e s b))) = 1 * (ψ ![a, b, c', d] + -k * dot M c fun p q r s => e p a * (e q b * (e r c' * e s d)))
    · rw [S.f, one_mul, one_mul, dot, ST]; congr 2; /-> ⊢ (S4 M fun p q r s => c r s p q * (e r c' * (e s d * (e p a * e q b)))) = … -/ exact Sc (by intros; simp only [hc, sy, an]; ring)
  have G := gap _ _ S' (by
    --> ⊢ amp e (A4 M e ψ (-k) c) 0 1 0 1 = 0
    have := o.d; have := S.r
    --> this✝ : ∀ (i : ℕ × ℕ × ℕ × ℕ), Decays₂ (cw e (cw e (ww e)) i);  this : Rapid ψ
    unfold amp A4 ad w4 at *; ips; rw [o.co _ (by simp [PP]; omega), hk]; /-> gap : ∀ (ψ : Config 4 → ℝ) (ε : ℝ), St ψ ε → ip (cw e (cw e (ww e)) (0, 1, 0, 1)) ψ = 0 → g * ip ψ ψ ≤ hh M e c0 F A B ψ;  hk : ip (cw e (cw e (ww e)) (0, 1, 0, 1)) ψ = k * c 0 1 0 1;  S' : St (fun x => ψ x + -k * lc (range M ×ˢ range M ×ˢ PP M) (fun I => c I.1 I.2.1 I.2.2.1 I.2.2.2) (cw e (cw e (ww e))) x) 1  ⊢ k * c 0 1 0 1 + -k * c (0, 1, 0, 1).1 (0, 1, 0, 1).2.1 (0, 1, 0, 1).2.2.1 (0, 1, 0, 1).2.2.2 = 0 -/ ring)
  --> G : g * ip (A4 M e ψ (-k) c) (A4 M e ψ (-k) c) ≤ hh M e c0 F A B (A4 M e ψ (-k) c)
  have E : ψ = A4 M e (A4 M e ψ (-k) c) k c := by ext x; simp only [A4_e]; /-> hc : c = sy (an x✝);  x : Config 4  ⊢ ψ x = (ψ x + -k * dot M c fun p q r s => e p (x 0) * (e q (x 1) * (e r (x 2) * e s (x 3)))) + k * dot M c fun p q r s => e p (x 0) * (e q (x 1) * (e r (x 2) * e s (x 3))) -/ ring
  generalize A4 M e ψ (-k) c = χ at *
  --> χ : Config 4 → ℝ;  S' : St χ 1;  G : g * ip χ χ ≤ hh M e c0 F A B χ;  E : ψ = A4 M e χ k c
  rw [E, hh_ad he S'.r k c c0 hF hA hB, dcon hσ]
  --> ⊢ 0 ≤ hh M e c0 F A B χ + dot M σ fun p q r s => 2 * k * amp e χ p q r s + k ^ 2 * c p q r s
  have b : dot M (amp e χ) (amp e χ) ≤ ip χ χ := by
    have := sub_nonneg.1 (o.nn S'.r.decays₂); simp only [PP, sum_product] at this; /-> this : ∑ x ∈ range M, ∑ x_1 ∈ range M, ∑ x_2 ∈ range M, ∑ y ∈ range M, ip (cw e (cw e (ww e)) (x, x_1, x_2, y)) χ * ip (cw e (cw e (ww e)) (x, x_1, x_2, y)) χ ≤ ip χ χ -/ exact this
  have s : dot M (sy (an σ)) (amp e χ) = dot M σ (amp e χ) := by rw [dsy _ (by intros; rw [S'.aT, one_mul]), dan _ S'.a12 S'.a34]
  have e1 : (dot M σ fun p q r s => 2 * k * amp e χ p q r s + k^2 * c p q r s) = 2 * k * dot M σ (amp e χ) + k^2 * dot M σ c := by
    simp only [dot, S4, mul_sum, ← sum_add_distrib]; sr; /-> x✝⁶ : x✝⁷ ∈ range M;  x✝⁴ : x✝⁵ ∈ range M;  x✝² : x✝³ ∈ range M;  x✝ : x✝¹ ∈ range M  ⊢ σ x✝⁷ x✝⁵ x✝³ x✝¹ * (2 * k * amp e χ x✝⁷ x✝⁵ x✝³ x✝¹ + k ^ 2 * c x✝⁷ x✝⁵ x✝³ x✝¹) = 2 * k * (σ x✝⁷ x✝⁵ x✝³ x✝¹ * amp e χ x✝⁷ x✝⁵ x✝³ x✝¹) + k ^ 2 * (σ x✝⁷ x✝⁵ x✝³ x✝¹ * c x✝⁷ x✝⁵ x✝³ x✝¹) -/ ring
  have q : 0 ≤ g^2 * dot M (amp e χ) (amp e χ) + 2 * g * k * dot M (sy (an σ)) (amp e χ) + k^2 * S4 M (fun p q r s => sy (an σ) p q r s ^ 2) := by
    simp only [dot, S4, mul_sum, ← sum_add_distrib]
    --> ⊢ 0 ≤ ∑ x ∈ range M, ∑ x_1 ∈ range M, ∑ x_2 ∈ range M, ∑ x_3 ∈ range M, (g ^ 2 * (amp e χ x x_1 x_2 x_3 * amp e χ x x_1 x_2 x_3) + 2 * g * k * (sy (an σ) x x_1 x_2 x_3 * amp e χ x x_1 x_2 x_3) + k ^ 2 * sy (an σ) x x_1 x_2 x_3 ^ 2)
    refine sum_nonneg fun p _ => sum_nonneg fun q _ => sum_nonneg fun r _ => sum_nonneg fun s _ => ?_
    --> p : ℕ;  x✝³ : p ∈ range M;  q : ℕ;  x✝² : q ∈ range M;  r : ℕ;  x✝¹ : r ∈ range M;  s : ℕ
    --> x✝ : s ∈ range M
    --> ⊢ 0 ≤ g ^ 2 * (amp e χ p q r s * amp e χ p q r s) + 2 * g * k * (sy (an σ) p q r s * amp e χ p q r s) + k ^ 2 * sy (an σ) p q r s ^ 2
    linarith [sq_nonneg (g * amp e χ p q r s + k * sy (an σ) p q r s)]
  rw [e1]; rw [s] at q
  --> q : 0 ≤ g ^ 2 * dot M (amp e χ) (amp e χ) + 2 * g * k * dot M σ (amp e χ) + …
  --> ⊢ 0 ≤ hh M e c0 F A B χ + (2 * k * dot M σ (amp e χ) + k ^ 2 * dot M σ c)
  refine nonneg_of_mul_nonneg_right ?_ g0
  --> ⊢ 0 ≤ g * (hh M e c0 F A B χ + (2 * k * dot M σ (amp e χ) + k ^ 2 * dot M σ c))
  linarith [mul_le_mul_of_nonneg_left res (sq_nonneg k), mul_le_mul_of_nonneg_left b (sq_nonneg g), mul_le_mul_of_nonneg_left G g0.le]
theorem St.ref (h2 : 1 < M) (S : St ψ ε) (z : amp e ψ 0 1 0 1 = 0) : 4 * GA e (ps ψ) 0 1 0 1 ≤ ip ψ ψ := by
  have er := he.r; have r := S.r
  --> er : ∀ (i : ℕ), Rapid (e i);  r : Rapid ψ
  obtain ⟨f, hf⟩ : ∃ f, f = fun y => tp (e 0) (e 1) y - tp (e 1) (e 0) y := ⟨_, rfl⟩
  have fr : Rapid f := by subst hf; /-> ⊢ Rapid fun y => tp (e 0) (e 1) y - tp (e 1) (e 0) y -/ fun_prop
  have gr := Y_r (ps_r r) (tp_d (er 0) (er 1))
  --> gr : Rapid (Y (ps ψ) (tp (e 0) (e 1)))
  have m0 : 0 ∈ range M := by simp; omega
  have m1 : 1 ∈ range M := by simpa
  have ff : ip f f = 2 := by subst hf; ips; simp [ip_tp, he.o _ m0 _ m0, he.o _ m0 _ m1, he.o _ m1 _ m0, he.o _ m1 _ m1]; /-> fr : Rapid fun y => tp (e 0) (e 1) y - tp (e 1) (e 0) y  ⊢ 1 + 1 = 2 -/ norm_num
  have fg : ip f (Y (ps ψ) (tp (e 0) (e 1))) = 0 := by
    subst hf; ips; erw [amp2 he r 0 1 0 1, amp2 he r 0 1 1 0, S.a34 0 1 1 0, z]; /-> fr : Rapid fun y => tp (e 0) (e 1) y - tp (e 1) (e 0) y;  ff : (ip (fun y => tp (e 0) (e 1) y - tp (e 1) (e 0) y) fun y => tp (e 0) (e 1) y - tp (e 1) (e 0) y) = 2  ⊢ 0 - -0 = 0 -/ simp
  have yf : ∀ z, Y (ps ψ) f z = 2 * Y (ps ψ) (tp (e 0) (e 1)) z := fun z => by
    --> z : Config 2  ⊢ Y (ps ψ) f z = 2 * Y (ps ψ) (tp (e 0) (e 1)) z
    have := S.ya (tp (e 0) (e 1)) z; rw [sw_tp] at this
    --> this : Y (ps ψ) (tp (e 1) (e 0)) z = -Y (ps ψ) (tp (e 0) (e 1)) z
    unfold Y Rd at this ⊢; rw [hf, ip_sub (by fun_prop) (by fun_prop) ((UU_r (ps_r r)).sl z).decays₂]; /-> this : (ip (tp (e 1) (e 0)) fun y => UU (ps ψ) y z) = -ip (tp (e 0) (e 1)) fun y => UU (ps ψ) y z  ⊢ ((ip (tp (e 0) (e 1)) fun y => UU (ps ψ) y z) - ip (tp (e 1) (e 0)) fun y => UU (ps ψ) y z) = 2 * ip (tp (e 0) (e 1)) fun y => UU (ps ψ) y z -/ linarith
  unfold GA
  --> ⊢ 4 * ip (Y (ps ψ) (tp (e 0) (e 1))) (Y (ps ψ) (tp (e 0) (e 1))) ≤ ip ψ ψ
  generalize Y (ps ψ) (tp (e 0) (e 1)) = g at *
  --> g : Config 2 → ℝ;  gr : Rapid g;  fg : ip f g = 0;  yf : ∀ (z : Config 2), Y (ps ψ) f z = 2 * g z
  --> ⊢ 4 * ip g g ≤ ip ψ ψ
  let P (f g : Config 2 → ℝ) (x : Config 4) := f ![x 0, x 2] * g ![x 1, x 3]
  have Pr : ∀ {f g}, Rapid f → Rapid g → Rapid (P f g) := fun a b => rm a b _ _
  have Pi : ∀ {f g χ}, Rapid f → Rapid g → Rapid χ → ip (P f g) χ = ip g (Y χ f) := fun a b c => by
    --> a : Rapid f✝;  b : Rapid g✝;  c : Rapid χ✝  ⊢ ip (P f✝ g✝) χ✝ = ip g✝ (Y χ✝ f✝)
    rw [ip, f_22 ((Pr a b).mul_slow c.slow).integrable]; simp only [ip, Y, Rd, ← integral_const_mul]; sr; simp [P, UU, eta2]; /-> x✝¹ x✝ : Config 2  ⊢ f✝ x✝ * g✝ x✝¹ * χ✝ ![x✝ 0, x✝¹ 0, x✝ 1, x✝¹ 1] = g✝ x✝¹ * (f✝ x✝ * χ✝ ![x✝ 0, x✝¹ 0, x✝ 1, x✝¹ 1]) -/ ring
  have Py : ∀ f g h, Y (P f g) h = fun z => ip h f * g z := fun f g h => by ext z; /-> hf : f✝ = fun y => tp (e 0) (e 1) y - tp (e 1) (e 0) y;  fr : Rapid f✝;  ff : ip f✝ f✝ = 2;  gr : Rapid g✝;  fg : ip f✝ g✝ = 0;  yf : ∀ (z : Config 2), Y (ps ψ) f✝ z = 2 * g✝ z;  h : Config 2 → ℝ;  z : Config 2  ⊢ Y (P f g) h z = ip h f * g z -/ simp [Y, Rd, ip, UU, P, eta2, ← mul_assoc, integral_mul_const]
  have fl : ip (P g f) (ps ψ) = ε * ip (P f g) (ps ψ) := by
    rw [← ip_mul]; /-> ⊢ ip (P g f) (ps ψ) = ip (fun x => ε * P f g x) (ps ψ) -/ exact relab ![1,0,3,2] _ _ fun x => by simp only [P, ps, Function.comp, Matrix.cons_val]; rw [S.f]; /-> x : Fin (Nat.succ 0).succ.succ.succ → Space  ⊢ g ![x 1, x 3] * f ![x 0, x 2] * (ε * ψ ![x 0, x 2, x 1, x 3]) = ε * (f ![x 0, x 2] * g ![x 1, x 3]) * ψ ![x 0, x 2, x 1, x 3] -/ ring
  have nn : ip (ps ψ) (ps ψ) = ip ψ ψ := relab ![0,2,1,3] _ _ (by simp [ps, eta4])
  have a := Pr fr gr; have b := Pr gr fr; have c := ps_r r
  --> a : Rapid (P f g);  b : Rapid (P g f);  c : Rapid (ps ψ)
  have := ip_nn fun x => ps ψ x - P f g x - ε * P g f x
  --> this : 0 ≤ ip (fun x => ps ψ x - P f g x - ε * P g f x) fun x => ps ψ x - P f g x - ε * P g f x
  clear_value P
  ips at this
  --> this : 0 ≤ ip (ps ψ) (ps ψ) - ip (P f g) (ps ψ) - ε * ip (P g f) (ps ψ) - (ip (ps ψ) (P f g) - ip (P f g) (P f g) - ε * ip (P g f) (P f g)) - ε * (ip (ps ψ) (P g f) - ip (P f g) (P g f) - ε * ip (P g f) (P g f))
  rw [ip_comm (ps ψ) (P _ _), ip_comm (ps ψ) (P _ _), fl, nn, Pi fr gr c, Pi fr gr a, Pi fr gr b, Pi gr fr a, Pi gr fr b, funext yf] at this
  --> this : 0 ≤ (ip ψ ψ - ip g fun x => 2 * g x) - ε * (ε * ip g fun x => 2 * g x) - ((ip g fun x => 2 * g x) - ip g (Y (P f g) f) - ε * ip f (Y (P f g) g)) - ε * ((ε * ip g fun x => 2 * g x) - ip g (Y (P g f) f) - ε * ip f (Y (P g f) g))
  simp only [Py, ip_mul', ff, fg, ip_comm g f] at this
  --> this : 0 ≤ ip ψ ψ - 2 * ip g g - ε * (ε * (2 * ip g g)) - (2 * ip g g - 2 * ip g g - ε * (0 * 0)) - ε * (ε * (2 * ip g g) - 0 * 0 - ε * (ip g g * 2))
  rcases S.e with rfl | rfl <;> linarith
end L
end
end

-- Module Gap
section
noncomputable section
namespace L
open QM Finset Numerics
variable {M : ℕ} {ψ : Config 4 → ℝ} {ε : ℝ} {e : ℕ → Space → ℝ}
def flp : Equiv.Perm (Fin 4) := ⟨![2,3,0,1], ![2,3,0,1], by decide, by decide⟩
theorem cs01 (x : Config 4) : x ∘ Equiv.swap 0 1 = ![x 1, x 0, x 2, x 3] := by ext1 i; /-> i : Fin 4  ⊢ (x ∘ ⇑(Equiv.swap 0 1)) i = ![x 1, x 0, x 2, x 3] i -/ fin_cases i <;> rfl
theorem cs23 (x : Config 4) : x ∘ Equiv.swap 2 3 = ![x 0, x 1, x 3, x 2] := by ext1 i; fin_cases i <;> rfl
theorem cfl (x : Config 4) : x ∘ flp = ![x 2, x 3, x 0, x 1] := c4 ..
theorem St.x1 (S : St ψ ε) (x) : ψ (x ∘ Equiv.swap 0 1) = -ψ x := by rw [cs01, S.a, eta4]
theorem St.x2 (S : St ψ ε) (x) : ψ (x ∘ Equiv.swap 2 3) = -ψ x := by rw [cs23, S.b, eta4]
theorem St.x3 (S : St ψ ε) : Exchanges flp ψ := by
  rcases S.e with rfl | rfl <;> [left; right] <;> intro x <;> rw [cfl, S.f, eta4] <;> ring
theorem St.pauli (S : St ψ ε) : Pauli 2 ψ := by
  intro i j a b x
  --> i j : Fin 4;  a : i ≠ j;  b : ↑i < 2 ↔ ↑j < 2;  x : Fin 4 → Space  ⊢ ψ (x ∘ ⇑(Equiv.swap i j)) = -ψ x
  fin_cases i <;> fin_cases j <;> first | exact absurd rfl a | exact absurd b (by decide) | skip
  --> a : (fun i => i) ⟨0, ⋯⟩ ≠ (fun i => i) ⟨1, ⋯⟩
  --> b : ↑((fun i => i) ⟨0, ⋯⟩) < 2 ↔ ↑((fun i => i) ⟨1, ⋯⟩) < 2
  --> ⊢ ψ (x ∘ ⇑(Equiv.swap ((fun i => i) ⟨0, ⋯⟩) ((fun i => i) ⟨1, ⋯⟩))) = -ψ x
  exacts [S.x1 x, Equiv.swap_comm (0 : Fin 4) 1 ▸ S.x1 x, S.x2 x, Equiv.swap_comm (2 : Fin 4) 3 ▸ S.x2 x]
theorem St.ex (S : St ψ ε) {α} (f : Fin 4 → Fin 4 → α) (h : ∀ σ, Exchanges σ ψ → ∀ i j, f (σ i) (σ j) = f i j) :
    (f 1 1 = f 0 0 ∧ f 2 2 = f 0 0 ∧ f 3 3 = f 0 0) ∧ f 1 0 = f 0 1 ∧ f 2 3 = f 0 1 ∧ f 3 2 = f 0 1 ∧ f 1 2 = f 0 2 ∧ f 0 3 = f 0 2 ∧ f 1 3 = f 0 2 ∧ f 2 0 = f 0 2 ∧ f 2 1 = f 0 2 ∧ f 3 0 = f 0 2 ∧ f 3 1 = f 0 2 := by
  have a := h _ (.inr S.x1); have b := h _ (.inr S.x2); have c := h _ S.x3
  --> a : ∀ (i j : Fin 4), f ((Equiv.swap 0 1) i) ((Equiv.swap 0 1) j) = f i j
  --> b : ∀ (i j : Fin 4), f ((Equiv.swap 2 3) i) ((Equiv.swap 2 3) j) = f i j
  --> c : ∀ (i j : Fin 4), f (flp i) (flp j) = f i j
  exact ⟨⟨a 0 0, c 0 0, (c 1 1).trans (a 0 0)⟩, a 0 1, c 0 1, (c 1 0).trans (a 0 1), a 0 2, b 0 2, (a 0 3).trans (b 0 2), c 0 2, (a 2 0).trans (c 0 2), (b 2 0).trans (c 0 2), (a 3 0).trans ((b 2 0).trans (c 0 2))⟩
theorem rdm2_e {f g} (h : Rapid ψ) (hf : Rapid f) (hg : Rapid g) : rdm₂ ψ 0 2 f g = ip (Y ψ f) (Y ψ g) := by
  have : ∀ (x : Config 4) a b, Function.update (Function.update x 0 a) 2 b = ![a, x 1, b, x 3] := fun x a b => by ext1 i; /-> x : Config 4;  a b : Space;  i : Fin 4  ⊢ Function.update (Function.update x 0 a) 2 b i = ![a, x 1, b, x 3] i -/ fin_cases i <;> rfl
  simp only [rdm₂, this]
  --> ⊢ ∫ (x : Config 4), f ![x 0, x 2] * ψ x * ∫ (y : Config 2), g y * ψ ![y 0, x 1, y 1, x 3] = ip (Y ψ f) (Y ψ g)
  refine (f_22 ((h.slow_mul (sl hf fun x : Config 4 => ![x 0, x 2])).mul_slow (sl (Y_r h hg.decays₂) fun x : Config 4 => ![x 1, x 3])).integrable).trans ?_
  --> ⊢ ∫ (z : Config 2) (y : Config 2), f ![![y 0, z 0, y 1, z 1] 0, ![y 0, z 0, y 1, z 1] 2] * ψ ![y 0, z 0, y 1, z 1] * Y ψ g ![![y 0, z 0, y 1, z 1] 1, ![y 0, z 0, y 1, z 1] 3] = ip (Y ψ f) (Y ψ g)
  simp only [Matrix.cons_val]; simp only [eta2, integral_mul_const]; /-> ⊢ ∫ (z : Config 2), (∫ (a : Config 2), f a * ψ ![a 0, z 0, a 1, z 1]) * Y ψ g z = ip (Y ψ f) (Y ψ g) -/ rfl
theorem rdm2_p (f g) : rdm₂ ψ 0 1 f g = rdm₂ (ps ψ) 0 2 f g := relab ![0,2,1,3] _ _ fun x => by
  --> ⊢ f ![(x ∘ ![0, 2, 1, 3]) 0, (x ∘ ![0, 2, 1, 3]) 1] * ψ (x ∘ ![0, 2, 1, 3]) * ∫ (y : Config 2), g y * ψ (Function.update (Function.update (x ∘ ![0, 2, 1, 3]) 0 (y 0)) 1 (y 1)) = f ![x 0, x 2] * ps ψ x * ∫ (y : Config 2), g y * ps ψ (Function.update (Function.update x 0 (y 0)) 2 (y 1))
  rw [c4]; congr 1; sr; congr 1; unfold ps; congr 1; ext1 i; /-> x✝ : Config 2;  i : Fin 4  ⊢ Function.update (Function.update ![x 0, x 2, x 1, x 3] 0 (x✝ 0)) 1 (x✝ 1) i = ![Function.update (Function.update x 0 (x✝ 0)) 2 (x✝ 1) 0, Function.update (Function.update x 0 (x✝ 0)) 2 (x✝ 1) 2, Function.update (Function.update x 0 (x✝ 0)) 2 (x✝ 1) 1, Function.update (Function.update x 0 (x✝ 0)) 2 (x✝ 1) 3] i -/ fin_cases i <;> rfl
theorem rdm1_e (h : Rapid ψ) (he : ∀ p, Rapid (e p)) (p q) : rdm₁ ψ 0 (e p) (e q) = g1 e ψ p q := by
  rw [rdm₁_eq_reduce h (he p).weight (he q).weight]; simp only [QM.reduce, Fin.insertNth_zero']; /-> ⊢ ∫ (z : Config 3), (∫ (y : Space), e p y * ψ (Fin.cons y z)) * ∫ (y : Space), e q y * ψ (Fin.cons y z) = g1 e ψ p q -/ rfl
def P4 (M : ℕ) (Z : T4) := psd (M*M) fun i j => Z (i/M) (i%M) (j/M) (j%M)
theorem P4.tr {Z} (h : P4 M Z) (u : ℕ → ℕ → Fock) {G : T4} (c : ℝ) (c0 : 0 < c) (k : ∀ p < M, ∀ q < M, ∀ r < M, ∀ s < M, inner ℝ (u p q) (u r s) = c * G p q r s) : 0 ≤ dot M Z G := by
  refine nonneg_of_mul_nonneg_right ((Fock.sum_inner_nonneg h fun i => u (i/M) (i%M)).trans_eq ?_) c0
  --> ⊢ ∑ i ∈ range (M * M), ∑ j ∈ range (M * M), Z (i / M) (i % M) (j / M) (j % M) * inner ℝ (u (i / M) (i % M)) (u (j / M) (j % M)) = c * dot M Z G
  rw [← dmul]
  --> ⊢ … = dot M (fun p q r s => c * Z p q r s) G
  refine ((sum_range_div_mod M M fun p q => ∑ j ∈ range (M*M), Z p q (j/M) (j%M) * inner ℝ (u p q) (u (j/M) (j%M))).trans
    (sum_congr rfl fun p _ => sum_congr rfl fun q _ => sum_range_div_mod M M fun r s => Z p q r s * inner ℝ (u p q) (u r s))).trans (Sc fun p a q b r c s d => ?_)
  --> c0 : 0 < c✝;  k : ∀ p < M, ∀ q < M, ∀ r < M, ∀ s < M, inner ℝ (u p q) (u r s) = c✝ * G p q r s;  p : ℕ
  --> a : p < M;  q : ℕ;  b : q < M;  r : ℕ;  c : r < M;  s : ℕ;  d : s < M
  --> ⊢ Z p q r s * inner ℝ (u p q) (u r s) = (fun p q r s => c✝ * Z p q r s) p q r s * G p q r s
  rw [k p a q b r c s d]; /-> ⊢ Z p q r s * (c✝ * G p q r s) = (fun p q r s => c✝ * Z p q r s) p q r s * G p q r s -/ ring
theorem dcomm (f g : T4) : dot M f g = dot M g f := by simp only [dot, mul_comm]
theorem dctr (Y : ℕ → ℕ → ℝ) (G : T4) : dot M (fun p q r s => if q = s then Y p r else 0) G = d2 M Y fun p r => ∑ q ∈ range M, G p q r q := by
  rw [dot, S23]; /-> ⊢ (S4 M fun p q r s => (if r = s then Y p q else 0) * G p r q s) = d2 M Y fun p r => ∑ q ∈ range M, G p q r q -/ simp +contextual [S4, d2, mul_sum, -mem_range]
structure Cond (M : ℕ) (n : ℝ) (γ : ℕ → ℕ → ℝ) (A B : T4) : Prop where
  a : ∀ Z, P4 M Z → 0 ≤ dot M Z A
  b : ∀ Z, P4 M Z → 0 ≤ dot M Z B
  g : ∀ Z, P4 M Z → ∀ z : ℝ, z = 1 ∨ z = -1 → 0 ≤ dot M Z fun p q r s => (if q = s then γ p r else 0) - B p s r q + 2 * z * A p s q r
  f : ∀ Z, P4 M Z → 0 ≤ dot M Z fun p q r s => (if q = s then γ p r else 0) - 2 * A p s r q
  c : ∀ G, G = A ∨ G = B → psd M fun p q => γ p q - ∑ r ∈ range M, G p r q r
  ha : psd M fun p q => (if p = q then n - ∑ r ∈ range M, γ r r else 0) - 2 * (γ p q - ∑ r ∈ range M, A p r q r)
  hb : psd M fun p q => (if p = q then n - ∑ r ∈ range M, γ r r else 0) - (γ p q - ∑ r ∈ range M, B p r q r)
theorem St.cond (S : St ψ ε) (he : ON (range M) e) (n1 : ip ψ ψ = 1) : Cond M 1 (g1 e ψ) (GA e ψ) (GA e (ps ψ)) := by
  obtain ⟨m, h1, h2⟩ := exists_spinOrbitals (n := 2*M) (· % 2) (f := fun p => e (p/2)) (by norm_num) S.pauli S.r (by rwa [ip_sq]) (fun _ _ => he.r _)
    (psd_congr (A := fun _ _ => 0) (by simp [psd]) fun i hi j hj => by
      --> i : ℕ;  hi : i < 2 * M;  j : ℕ;  hj : j < 2 * M
      --> ⊢ 0 = SpinOrbitals.δ i j - SpinOrbitals.δ (i % 2) (j % 2) * ∫ (y : Space), e (i / 2) y * e (j / 2) y
      rw [← ip, he.o _ (by simp; omega) _ (by simp; omega)]; unfold SpinOrbitals.δ; /-> ⊢ 0 = (if i = j then 1 else 0) - (if i % 2 = j % 2 then 1 else 0) * if i / 2 = j / 2 then 1 else 0 -/ split_ifs <;> first | omega | simp)
  --> m : SpinOrbitals (fun x => x % 2) (spinCount 4 2)
  --> h1 : ∀ p < 2 * M, ∀ q < 2 * M, p % 2 = q % 2 → m.γ p q = spinRdm₁ 2 ψ (p % 2) (e (p / 2)) (e (q / 2))
  --> h2 : ∀ p < 2 * M, ∀ q < 2 * M, ∀ r < 2 * M, ∀ s < 2 * M, p % 2 = r % 2 → q % 2 = s % 2 → m.Γ p q r s = spinRdm₂ 2 ψ (p % 2) (q % 2) (e (p / 2)) (e (q / 2)) (e (r / 2)) (e (s / 2))
  have x1 := (S.ex (fun i _ => rdm₁ ψ i) fun σ h i j => (h.rdm_eq i j).1).1
  --> x1 : rdm₁ ψ 1 = rdm₁ ψ 0 ∧ rdm₁ ψ 2 = rdm₁ ψ 0 ∧ rdm₁ ψ 3 = rdm₁ ψ 0
  have x2 := (S.ex (rdm₂ ψ) fun σ h i j => (h.rdm_eq i j).2).2
  --> x2 : rdm₂ ψ 1 0 = rdm₂ ψ 0 1 ∧ rdm₂ ψ 2 3 = rdm₂ ψ 0 1 ∧ rdm₂ ψ 3 2 = rdm₂ ψ 0 1 ∧ rdm₂ ψ 1 2 = rdm₂ ψ 0 2 ∧ rdm₂ ψ 0 3 = rdm₂ ψ 0 2 ∧ rdm₂ ψ 1 3 = rdm₂ ψ 0 2 ∧ rdm₂ ψ 2 0 = rdm₂ ψ 0 2 ∧ rdm₂ ψ 2 1 = rdm₂ ψ 0 2 ∧ rdm₂ ψ 3 0 = rdm₂ ψ 0 2 ∧ rdm₂ ψ 3 1 = rdm₂ ψ 0 2
  obtain ⟨o, ho⟩ : ∃ o : ℕ → ℕ → ℕ, ∀ a p, o a p = 2*p + a := ⟨_, fun _ _ => rfl⟩
  have om : ∀ a < 2, ∀ p, o a p % 2 = a ∧ o a p / 2 = p := fun a _ p => by rw [ho]; /-> a : ℕ;  x✝ : a < 2;  p : ℕ  ⊢ (2 * p + a) % 2 = a ∧ (2 * p + a) / 2 = p -/ omega
  have ol : ∀ a < 2, ∀ p < M, o a p < 2*M := fun a _ p _ => by rw [ho]; /-> a : ℕ;  x✝¹ : a < 2;  p : ℕ;  x✝ : p < M  ⊢ 2 * p + a < 2 * M -/ omega
  have od : ∀ a < 2, ∀ b < 2, ∀ p q, SpinOrbitals.δ (o a p) (o b q) = if a = b ∧ p = q then 1 else 0 := fun a _ b _ p q => if_congr (by rw [ho, ho]; omega) rfl rfl
  have γ : ∀ a < 2, ∀ p < M, ∀ q < M, m.γ (o a p) (o a q) = 2 * g1 e ψ p q := fun a ha p hp q hq => by
    --> a : ℕ;  ha : a < 2;  p : ℕ;  hp : p < M;  q : ℕ;  hq : q < M  ⊢ m.γ (o a p) (o a q) = 2 * g1 e ψ p q
    rw [h1 _ (ol a ha p hp) _ (ol a ha q hq) (by simp [om a ha])]
    --> ⊢ spinRdm₁ 2 ψ (o a p % 2) (e (o a p / 2)) (e (o a q / 2)) = 2 * g1 e ψ p q
    simp only [om a ha, spinRdm₁, sum_filter, Fin.sum_univ_four, x1, rdm1_e S.r he.r]; /-> ⊢ ((((if spin 2 0 = a then g1 e ψ p q else 0) + if spin 2 1 = a then g1 e ψ p q else 0) + if spin 2 2 = a then g1 e ψ p q else 0) + if spin 2 3 = a then g1 e ψ p q else 0) = 2 * g1 e ψ p q -/ interval_cases a <;> simp [spin, two_mul]
  have Γ : ∀ a < 2, ∀ b < 2, ∀ p < M, ∀ q < M, ∀ r < M, ∀ s < M, m.Γ (o a p) (o b q) (o a r) (o b s) = if a = b then 2 * GA e (ps ψ) p q r s else 4 * GA e ψ p q r s := fun a ha b hb p hp q hq r hr s hs => by
    --> a : ℕ;  ha : a < 2;  b : ℕ;  hb : b < 2;  p : ℕ;  hp : p < M;  q : ℕ;  hq : q < M;  r : ℕ;  hr : r < M
    --> s : ℕ;  hs : s < M
    --> ⊢ m.Γ (o a p) (o b q) (o a r) (o b s) = if a = b then 2 * GA e (ps ψ) p q r s else 4 * GA e ψ p q r s
    rw [h2 _ (ol a ha p hp) _ (ol b hb q hq) _ (ol a ha r hr) _ (ol b hb s hs) (by simp [om a ha]) (by simp [om b hb]), GA, GA, ← rdm2_e S.r (tp_r (he.r _) (he.r _)) (tp_r (he.r _) (he.r _)), ← rdm2_e (ps_r S.r) (tp_r (he.r _) (he.r _)) (tp_r (he.r _) (he.r _)), ← rdm2_p]
    --> ⊢ spinRdm₂ 2 ψ (o a p % 2) (o b q % 2) (e (o a p / 2)) (e (o b q / 2)) (e (o a r / 2)) (e (o b s / 2)) = if a = b then 2 * rdm₂ ψ 0 1 (tp (e p) (e q)) (tp (e r) (e s)) else 4 * rdm₂ ψ 0 2 (tp (e p) (e q)) (tp (e r) (e s))
    simp only [om a ha, om b hb, spinRdm₂, sum_filter, Fin.sum_univ_four, x2]; unfold tp; interval_cases a <;> interval_cases b <;> simp [spin] <;> ring
  have si : ∀ b (f : ℕ → ℝ), ∑ r ∈ (range M).image (o b), f r = ∑ r ∈ range M, f (o b r) := fun b f => sum_image fun x _ y _ h => by rw [ho, ho] at h; /-> b : ℕ;  f : ℕ → ℝ;  x : ℕ;  x✝¹ : x ∈ ↑(range M);  y : ℕ;  x✝ : y ∈ ↑(range M);  h : 2 * x + b = 2 * y + b  ⊢ x = y -/ omega
  have sI : ∀ b < 2, ∀ r ∈ (range M).image (o b), r % 2 = b := fun b hb => by simp [om b hb]
  have gs : ∀ p q, g1 e ψ p q = g1 e ψ q p := fun _ _ => ip_comm _ _
  have H : ∀ b < 2, psd M fun p q => (2 - 2 * ∑ r ∈ range M, g1 e ψ r r) * (if p = q then 1 else 0) - (4 - if 0 = b then 2 else 0) * g1 e ψ p q + ∑ r ∈ range M, if 0 = b then 2 * GA e (ps ψ) p r q r else 4 * GA e ψ p r q r := fun b hb =>
    psd_congr (m.psd_outside b (sI b hb) M fun p => m.c (o 0 p) m.Ψ) fun p hp q hq => by
      --> b : ℕ;  hb : b < 2;  p : ℕ;  hp : p < M;  q : ℕ;  hq : q < M
      --> ⊢ inner ℝ ((m.c (o 0 p)) m.Ψ) ((m.total b) ((m.c (o 0 q)) m.Ψ)) - ∑ r ∈ image (o b) (range M), inner ℝ ((m.a r) ((m.c (o 0 p)) m.Ψ)) ((m.a r) ((m.c (o 0 q)) m.Ψ)) = ((2 - 2 * ∑ r ∈ range M, g1 e ψ r r) * if p = q then 1 else 0) - (4 - if 0 = b then 2 else 0) * g1 e ψ p q + ∑ r ∈ range M, if 0 = b then 2 * GA e (ps ψ) p r q r else 4 * GA e ψ p r q r
      have t : ∀ r ∈ range M, inner ℝ (m.a (o b r) (m.c (o 0 p) m.Ψ)) (m.a (o b r) (m.c (o 0 q) m.Ψ)) =
          (if b = 0 ∧ r = p then (if p = q then 1 else 0) - 2 * g1 e ψ p q else 0) - (if b = 0 ∧ r = q then 2 * g1 e ψ p q else 0) + 2 * g1 e ψ r r * (if p = q then 1 else 0) - (if 0 = b then 2 * GA e (ps ψ) p r q r else 4 * GA e ψ p r q r) := fun r hr => by
        --> r : ℕ;  hr : r ∈ range M
        --> ⊢ inner ℝ ((m.a (o b r)) ((m.c (o 0 p)) m.Ψ)) ((m.a (o b r)) ((m.c (o 0 q)) m.Ψ)) = (((if b = 0 ∧ r = p then (if p = q then 1 else 0) - 2 * g1 e ψ p q else 0) - if b = 0 ∧ r = q then 2 * g1 e ψ p q else 0) + 2 * g1 e ψ r r * if p = q then 1 else 0) - …
        rw [mem_range] at hr
        --> hr : r < M
        simp only [m.ac, inner_sub_left, inner_sub_right, real_inner_smul_left, real_inner_smul_right, m.normal, m.G]
        --> ⊢ SpinOrbitals.δ (o b r) (o 0 q) * (SpinOrbitals.δ (o b r) (o 0 p) * 1) - SpinOrbitals.δ (o b r) (o 0 q) * inner ℝ ((m.c (o 0 p)) ((m.a (o b r)) m.Ψ)) m.Ψ - (SpinOrbitals.δ (o b r) (o 0 p) * inner ℝ m.Ψ ((m.c (o 0 q)) ((m.a (o b r)) m.Ψ)) - (SpinOrbitals.δ (o 0 p) (o 0 q) * m.γ (o b r) (o b r) - m.Γ (o b r) (o 0 q) (o b r) (o 0 p))) = …
        rw [real_inner_comm (m.c _ _) m.Ψ, m.adjoint, m.adjoint, ← SpinOrbitals.γ, ← SpinOrbitals.γ, m.Γ_swap_left, m.Γ_swap_right, m.Γ_comm, Γ 0 (by simp) b hb p hp r hr q hq r hr, γ b hb r hr r hr]
        --> ⊢ … - SpinOrbitals.δ (o b r) (o 0 q) * m.γ (o b r) (o 0 p) - (SpinOrbitals.δ (o b r) (o 0 p) * m.γ (o b r) (o 0 q) - (SpinOrbitals.δ (o 0 p) (o 0 q) * (2 * g1 e ψ r r) - - -…)) = (((if b = 0 ∧ r = p then (if p = q then 1 else 0) - 2 * g1 e ψ p q else 0) - if b = 0 ∧ r = q then 2 * g1 e ψ p q else 0) + 2 * g1 e ψ r r * if p = q then 1 else 0) - if 0 = b then 2 * GA e (ps ψ) p r q r else 4 * GA e ψ p r q r
        simp only [od b hb 0 two_pos, od 0 two_pos 0 two_pos, true_and]
        --> ⊢ (if b = 0 ∧ r = q then 1 else 0) * ((if b = 0 ∧ r = p then 1 else 0) * 1) - (if b = 0 ∧ r = q then 1 else 0) * m.γ (o b r) (o 0 p) - ((if b = 0 ∧ r = p then 1 else 0) * m.γ (o b r) (o 0 q) - ((if p = q then 1 else 0) * (2 * g1 e ψ r r) - …)) = …
        have := γ 0 two_pos p hp q hq; have := γ 0 two_pos q hq p hp; have := gs p q
        --> this✝¹ : m.γ (o 0 p) (o 0 q) = 2 * g1 e ψ p q;  this✝ : m.γ (o 0 q) (o 0 p) = 2 * g1 e ψ q p
        --> this : g1 e ψ p q = g1 e ψ q p
        clear h1 h2 x1 x2 γ Γ si sI od ol om ho gs
        grind
      rw [si, sum_congr rfl t]
      --> ⊢ … - ∑ x ∈ range M, ((((if b = 0 ∧ x = p then (if p = q then 1 else 0) - 2 * g1 e ψ p q else 0) - if b = 0 ∧ x = q then 2 * g1 e ψ p q else 0) + 2 * g1 e ψ x x * if p = q then 1 else 0) - if 0 = b then 2 * GA e (ps ψ) p x q x else 4 * GA e ψ p x q x) = …
      simp only [m.total_c, m.total_Ψ, map_smul, inner_add_right, real_inner_smul_right, m.inner_c, m.normal, ← SpinOrbitals.γ.eq_1, γ 0 two_pos q hq p hp, gs q p, od 0 two_pos 0 two_pos, om 0 two_pos, sum_sub_distrib, sum_add_distrib, ← sum_mul, ← mul_sum, true_and]
      generalize (if p = q then (1:ℝ) else 0) = d
      --> d : ℝ
      --> ⊢ ↑(spinCount 4 2 b) * (d * 1 - 2 * g1 e ψ p q) + SpinOrbitals.δ 0 b * (d * 1 - 2 * g1 e ψ p q) - (((∑ x ∈ range M, if b = 0 ∧ x = p then d - 2 * g1 e ψ p q else 0) - ∑ x ∈ range M, …) + (2 * ∑ i ∈ range M, g1 e ψ i i) * d - ∑ x ∈ range M, …) = (2 - 2 * ∑ i ∈ range M, g1 e ψ i i) * d - … + ∑ x ∈ range M, if 0 = b then 2 * GA e (ps ψ) p x q x else 4 * GA e ψ p x q x
      interval_cases b <;> simp [spinCount, SpinOrbitals.δ, hp, hq] <;> ring
  refine ⟨fun Z h => h.tr (fun p q => m.a (o 1 q) (m.a (o 0 p) m.Ψ)) 4 (by simp) (Γ 0 (by simp) 1 (by simp)), fun Z h => h.tr (fun p q => m.a (o 0 q) (m.a (o 0 p) m.Ψ)) 2 (by simp) (Γ 0 (by simp) 0 (by simp)),
    fun Z h z hz => h.tr (fun p q => m.c (o 0 q) (m.a (o 0 p) m.Ψ) + z • m.c (o 1 q) (m.a (o 1 p) m.Ψ)) 4 (by simp) fun p a q b r c s d => ?_,
    fun Z h => h.tr (fun p q => m.c (o 1 q) (m.a (o 0 p) m.Ψ)) 2 (by simp) fun p a q b r c s d => ?_, ?_, ?_, ?_⟩
  --> Z : T4;  h : P4 M Z;  z : ℝ;  hz : z = 1 ∨ z = -1;  p : ℕ;  a : p < M;  q : ℕ;  b : q < M;  r : ℕ
  --> c : r < M;  s : ℕ;  d : s < M
  --> ⊢ inner ℝ ((m.c (o 0 q)) ((m.a (o 0 p)) m.Ψ) + z • (m.c (o 1 q)) ((m.a (o 1 p)) m.Ψ)) ((m.c (o 0 s)) ((m.a (o 0 r)) m.Ψ) + z • (m.c (o 1 s)) ((m.a (o 1 r)) m.Ψ)) = 4 * ((if q = s then g1 e ψ p r else 0) - GA e (ps ψ) p s r q + 2 * z * GA e ψ p s q r)
  · simp only [inner_add_left, inner_add_right, real_inner_smul_left, real_inner_smul_right, m.G]
    --> ⊢ SpinOrbitals.δ (o 0 q) (o 0 s) * m.γ (o 0 p) (o 0 r) - m.Γ (o 0 p) (o 0 s) (o 0 r) (o 0 q) + z * (SpinOrbitals.δ (o 1 q) (o 0 s) * m.γ (o 1 p) (o 0 r) - m.Γ (o 1 p) (o 0 s) (o 0 r) (o 1 q)) + (z * (SpinOrbitals.δ (o 0 q) (o 1 s) * m.γ (o 0 p) (o 1 r) - m.Γ (o 0 p) (o 1 s) (o 1 r) (o 0 q)) + z * (z * (SpinOrbitals.δ (o 1 q) (o 1 s) * m.γ (o 1 p) (o 1 r) - m.Γ (o 1 p) (o 1 s) (o 1 r) (o 1 q)))) = …
    rw [m.Γ_swap_right (o 0 p) (o 1 s), m.Γ_swap_right (o 1 p) (o 0 s)]
    --> ⊢ … + z * (… - -m.Γ (o 1 p) (o 0 s) (o 1 q) (o 0 r)) + (z * (… - -m.Γ (o 0 p) (o 1 s) (o 0 q) (o 1 r)) + …) = …
    simp [od, γ, Γ, a, b, c, d]; /-> ⊢ (if q = s then 2 * g1 e ψ p r else 0) - 2 * GA e (ps ψ) p s r q + z * (4 * GA e ψ p s q r) + (z * (4 * GA e ψ p s q r) + z * (z * ((if q = s then 2 * g1 e ψ p r else 0) - 2 * GA e (ps ψ) p s r q))) = … -/ rcases hz with rfl | rfl <;> split <;> ring
  --> Z : T4;  h : P4 M Z;  p : ℕ;  a : p < M;  q : ℕ;  b : q < M;  r : ℕ;  c : r < M;  s : ℕ;  d : s < M
  --> ⊢ inner ℝ ((m.c (o 1 q)) ((m.a (o 0 p)) m.Ψ)) ((m.c (o 1 s)) ((m.a (o 0 r)) m.Ψ)) = 2 * ((if q = s then g1 e ψ p r else 0) - 2 * GA e ψ p s r q)
  · rw [m.G]; simp [od, γ, Γ, a, b, c, d]; /-> ⊢ (if q = s then 2 * g1 e ψ p r else 0) - 4 * GA e ψ p s r q = … -/ split <;> ring
  --> ⊢ ∀ (G : T4), G = GA e ψ ∨ G = GA e (ps ψ) → psd M fun p q => g1 e ψ p q - ∑ r ∈ range M, G p r q r
  · rintro G (rfl | rfl)
    --> ⊢ psd M fun p q => g1 e ψ p q - ∑ r ∈ range M, GA e ψ p r q r
    · refine psd_congr (psd_mul (t := 1/4) (by simp) (m.psd_contraction 1 (sI 1 (by simp)) M (o 0))) fun p a q b => ?_
      --> p : ℕ;  a : p < M;  q : ℕ;  b : q < M
      --> ⊢ 1 / 4 * ((↑(spinCount 4 2 1) - SpinOrbitals.δ (o 0 q % 2) 1) * m.γ (o 0 p) (o 0 q) - ∑ r ∈ image (o 1) (range M), m.Γ (o 0 p) r (o 0 q) r) = …
      rw [si, sum_congr rfl fun r hr => Γ 0 two_pos 1 one_lt_two p a r (mem_range.1 hr) q b r (mem_range.1 hr)]; simp [γ, a, b, om, spinCount, SpinOrbitals.δ, ← mul_sum]; /-> ⊢ 4⁻¹ * (2 * (2 * g1 e ψ p q) - 4 * ∑ i ∈ range M, GA e ψ p i q i) = g1 e ψ p q - ∑ i ∈ range M, GA e ψ p i q i -/ ring
    --> ⊢ psd M fun p q => g1 e ψ p q - ∑ r ∈ range M, GA e (ps ψ) p r q r
    · refine psd_congr (psd_mul (t := 1/2) (by simp) (m.psd_contraction 0 (sI 0 (by simp)) M (o 0))) fun p a q b => ?_
      --> p : ℕ;  a : p < M;  q : ℕ;  b : q < M
      --> ⊢ 1 / 2 * ((↑(spinCount 4 2 0) - SpinOrbitals.δ (o 0 q % 2) 0) * m.γ (o 0 p) (o 0 q) - ∑ r ∈ image (o 0) (range M), m.Γ (o 0 p) r (o 0 q) r) = …
      rw [si, sum_congr rfl fun r hr => Γ 0 two_pos 0 two_pos p a r (mem_range.1 hr) q b r (mem_range.1 hr)]; simp [γ, a, b, om, spinCount, SpinOrbitals.δ, ← mul_sum]; /-> ⊢ 2⁻¹ * ((2 - 1) * (2 * g1 e ψ p q) - 2 * ∑ i ∈ range M, GA e (ps ψ) p i q i) = g1 e ψ p q - ∑ i ∈ range M, GA e (ps ψ) p i q i -/ ring
  --> ⊢ psd M fun p q => (if p = q then 1 - ∑ r ∈ range M, g1 e ψ r r else 0) - 2 * (g1 e ψ p q - ∑ r ∈ range M, GA e ψ p r q r)
  · refine psd_congr (psd_mul (t := 1/2) (by simp) (H 1 (by simp))) fun p a q b => ?_
    --> p : ℕ;  a : p < M;  q : ℕ;  b : q < M
    --> ⊢ 1 / 2 * (((2 - 2 * ∑ r ∈ range M, g1 e ψ r r) * if p = q then 1 else 0) - (4 - if 0 = 1 then 2 else 0) * g1 e ψ p q + ∑ r ∈ range M, if 0 = 1 then 2 * GA e (ps ψ) p r q r else 4 * GA e ψ p r q r) = …
    simp [← mul_sum]; /-> ⊢ 2⁻¹ * ((if p = q then 2 - 2 * ∑ r ∈ range M, g1 e ψ r r else 0) - 4 * g1 e ψ p q + 4 * ∑ i ∈ range M, GA e ψ p i q i) = … - 2 * (g1 e ψ p q - ∑ i ∈ range M, GA e ψ p i q i) -/ split <;> ring
  --> ⊢ psd M fun p q => (if p = q then 1 - ∑ r ∈ range M, g1 e ψ r r else 0) - (g1 e ψ p q - ∑ r ∈ range M, GA e (ps ψ) p r q r)
  · refine psd_congr (psd_mul (t := 1/2) (by simp) (H 0 (by simp))) fun p a q b => ?_
    --> p : ℕ;  a : p < M;  q : ℕ;  b : q < M
    --> ⊢ 1 / 2 * (((2 - 2 * ∑ r ∈ range M, g1 e ψ r r) * if p = q then 1 else 0) - (4 - if 0 = 0 then 2 else 0) * g1 e ψ p q + ∑ r ∈ range M, if 0 = 0 then 2 * GA e (ps ψ) p r q r else 4 * GA e ψ p r q r) = …
    simp [← mul_sum]; /-> ⊢ 2⁻¹ * ((if p = q then 2 - 2 * ∑ r ∈ range M, g1 e ψ r r else 0) - (4 - 2) * g1 e ψ p q + 2 * ∑ i ∈ range M, GA e (ps ψ) p i q i) = … - (g1 e ψ p q - ∑ i ∈ range M, GA e (ps ψ) p i q i) -/ split <;> ring
theorem St.unit (er : ∀ p, Rapid (e p)) {c F A B g} (h : ∀ ψ, St ψ ε → amp e ψ 0 1 0 1 = 0 → ip ψ ψ = 1 → g ≤ hh M e c F A B ψ) (S : St ψ ε) (z : amp e ψ 0 1 0 1 = 0) : g * ip ψ ψ ≤ hh M e c F A B ψ := by
  rcases (ip_nn ψ).eq_or_lt with n | n
  --> n : 0 = ip ψ ψ
  · have ae : ∀ᵐ x, ψ x = 0 := ((integral_eq_zero_iff_of_nonneg (fun x => mul_self_nonneg _) (S.r.mul_slow S.r.slow).integrable).1 n.symm).mono fun x h => by simpa using h
    have a : ∀ f g, rdm₁ ψ 0 f g = 0 := fun f g => integral_eq_zero_of_ae (ae.mono fun x h => by simp [h])
    have b : ∀ i f g, rdm₂ ψ 0 i f g = 0 := fun i f g => integral_eq_zero_of_ae (ae.mono fun x h => by simp [h])
    simp [hh, ← n, d2, dot, S4, ← rdm1_e S.r er, GA, ← rdm2_e S.r (tp_r (er _) (er _)) (tp_r (er _) (er _)), ← rdm2_e (ps_r S.r) (tp_r (er _) (er _)) (tp_r (er _) (er _)), ← rdm2_p, a, b]
  --> n : 0 < ip ψ ψ
  obtain ⟨k, hk⟩ : ∃ k, k * (k * ip ψ ψ) = 1 := ⟨(√(ip ψ ψ))⁻¹, by field_simp; /-> ⊢ ip ψ ψ = √(ip ψ ψ) ^ 2 -/ exact (Real.sq_sqrt n.le).symm⟩
  have := h (fun x => k * ψ x) ⟨S.r.const_mul k, by intros; rw [S.a]; ring, by intros; rw [S.b]; ring, by intros; rw [S.f]; ring, S.e⟩ (by rw [amp, ip_mul']; exact mul_eq_zero_of_right _ z) (by rw [ip_mul, ip_mul', hk])
  --> this : g ≤ hh M e c F A B fun x => k * ψ x
  have y : ∀ ψ f, Y (fun x => k * ψ x) f = fun z => k * Y ψ f z := fun ψ f => funext fun z => ip_mul' k
  have r : ∀ f, R0 (fun x => k * ψ x) f = fun z => k * R0 ψ f z := fun f => funext fun z => ip_mul' k
  have s : hh M e c F A B (fun x => k * ψ x) = k * (k * hh M e c F A B ψ) := by
    simp only [hh, show ps (fun x => k * ψ x) = fun x => k * ps ψ x from rfl, d2, dot, S4, g1, GA, y, r, ip_mul, ip_mul', mul_left_comm _ k, ← mul_sum, mul_add]
  rw [s] at this
  --> this : g ≤ k * (k * hh M e c F A B ψ)
  linear_combination ip ψ ψ * this + hh M e c F A B ψ * hk
theorem gap_cert (he : ON (range M) e) (h2 : 1 < M) {c g : ℝ} {F Ya Cb Ha Hb : ℕ → ℕ → ℝ} {A B Z0 Z1 Z2 RA RB : T4}
    (z0 : P4 M Z0) (z1 : P4 M Z1) (z2 : P4 M Z2) (pa : psd M fun p q => Ya p q + Ha p q) (pb : psd M Cb) (qa : psd M Ha) (qb : psd M Hb)
    (hY : ∀ p r, Ya p r = (2 * F p r - (∑ q ∈ range M, (Z0 p q r q + Z1 p q r q + Z2 p q r q)) - (Cb p r - Hb p r) + if p = r then ∑ t ∈ range M, (Ha t t + Hb t t) else 0) / 2)
    (hA : RA = fun p q r s => A p q r s - Z0 p r s q + Z1 p r s q + Z2 p s r q + if q = s then Ya p r else 0)
    (hB : RB = fun p q r s => 2 * B p q r s + Z0 p s r q + Z1 p s r q + (if q = s then Cb p r - Hb p r else 0) + if p = r ∧ q = s then (if p = 0 ∧ q = 1 then 0.8 else 0) else 0)
    (da : P4 M fun p q r s => RA p q r s + RA q p s r)
    (db : P4 M fun p q r s => an RB p q r s + (if p = r ∧ q = s then 1 else 0) + if q = r ∧ p = s then 1 else 0)
    (hc : 4 * g + 0.4 + 2 * ∑ t ∈ range M, (Ha t t + Hb t t) ≤ 4 * c) (S : St ψ ε) (z : amp e ψ 0 1 0 1 = 0) : g * ip ψ ψ ≤ hh M e c F A B ψ := by
  refine S.unit he.r (fun ψ S z n => ?_) z
  --> S✝ : St ψ✝ ε;  z✝ : amp e ψ✝ 0 1 0 1 = 0;  n : ip ψ ψ = 1  ⊢ g ≤ hh M e c F A B ψ
  have C := S.cond he n
  --> C : Cond M 1 (g1 e ψ) (GA e ψ) (GA e (ps ψ))
  have rf := S.ref he h2 z
  --> rf : 4 * GA e (ps ψ) 0 1 0 1 ≤ ip ψ ψ
  have b12 : ∀ p q r s, GA e (ps ψ) p q r s = -GA e (ps ψ) q p r s := fun p q r s => by rw [GA, ← sw_tp]; /-> p q r s : ℕ  ⊢ ip (Y (ps ψ) (sw (tp (e q) (e p)))) (Y (ps ψ) (tp (e r) (e s))) = -GA e (ps ψ) q p r s -/ simp only [GA, ip, S.ya, neg_mul, integral_neg]
  have b34 : ∀ p q r s, GA e (ps ψ) p q r s = -GA e (ps ψ) p q s r := fun p q r s => by rw [GA_T, b12, GA_T]
  have a := C.a _ da; have b := C.b _ db
  --> a : 0 ≤ dot M (fun p q r s => RA p q r s + RA q p s r) (GA e ψ)
  --> b : 0 ≤ dot M (fun p q r s => (an RB p q r s + if p = r ∧ q = s then 1 else 0) + if q = r ∧ p = s then 1 else 0) (GA e (ps ψ))
  rw [dadd, dS RA S.GA_S, hA] at a
  --> a : 0 ≤ dot M (fun p q r s => A p q r s - Z0 p r s q + Z1 p r s q + Z2 p s r q + if q = s then Ya p r else 0) (GA e ψ) + dot M (fun p q r s => A p q r s - Z0 p r s q + Z1 p r s q + Z2 p s r q + if q = s then Ya p r else 0) (GA e ψ)
  rw [dadd, dadd, dan _ b12 b34, d12 (fun p q r s => if p = r ∧ q = s then 1 else 0) b12, hB] at b
  --> b : 0 ≤ dot M (fun p q r s => (2 * B p q r s + Z0 p s r q + Z1 p s r q + if q = s then Cb p r - Hb p r else 0) + if p = r ∧ q = s then if p = 0 ∧ q = 1 then 0.8 else 0 else 0) (GA e (ps ψ)) + dot M (fun p q r s => if p = r ∧ q = s then 1 else 0) (GA e (ps ψ)) + -dot M (fun p q r s => if p = r ∧ q = s then 1 else 0) (GA e (ps ψ))
  simp only [dadd, dsub, dmul, dctr, ddiag] at a b
  --> a : 0 ≤ (dot M A (GA e ψ) - dot M (fun p q r s => Z0 p r s q) (GA e ψ) + dot M (fun p q r s => Z1 p r s q) (GA e ψ) + dot M (fun p q r s => Z2 p s r q) (GA e ψ) + d2 M Ya fun p r => ∑ q ∈ range M, GA e ψ p q r q) + (dot M A (GA e ψ) - dot M (fun p q r s => Z0 p r s q) (GA e ψ) + dot M (fun p q r s => Z1 p r s q) (GA e ψ) + dot M (fun p q r s => Z2 p s r q) (GA e ψ) + d2 M Ya fun p r => ∑ q ∈ range M, GA e ψ p q r q)
  --> b : 0 ≤ (2 * dot M B (GA e (ps ψ)) + dot M (fun p q r s => Z0 p s r q) (GA e (ps ψ)) + dot M (fun p q r s => Z1 p s r q) (GA e (ps ψ)) + d2 M (fun p r => Cb p r - Hb p r) fun p r => ∑ q ∈ range M, GA e (ps ψ) p q r q) + ∑ p ∈ range M, ∑ q ∈ range M, (if p = 0 ∧ q = 1 then 0.8 else 0) * GA e (ps ψ) p q p q + ∑ p ∈ range M, ∑ q ∈ range M, 1 * GA e (ps ψ) p q p q + -∑ p ∈ range M, ∑ q ∈ range M, 1 * GA e (ps ψ) p q p q
  rw [show ∑ p ∈ range M, ∑ q ∈ range M, (if p = 0 ∧ q = 1 then 0.8 else 0) * GA e (ps ψ) p q p q = 0.8 * GA e (ps ψ) 0 1 0 1 by simp [ite_and, h2, show 0 < M by omega]] at b
  --> b : 0 ≤ … + 0.8 * GA e (ps ψ) 0 1 0 1 + … + …
  have u0 := C.g _ z0 1 (.inl rfl); have u1 := C.g _ z1 (-1) (.inr rfl); have u2 := C.f _ z2
  --> u0 : 0 ≤ dot M Z0 fun p q r s => (if q = s then g1 e ψ p r else 0) - GA e (ps ψ) p s r q + 2 * 1 * GA e ψ p s q r
  --> u1 : 0 ≤ dot M Z1 fun p q r s => (if q = s then g1 e ψ p r else 0) - GA e (ps ψ) p s r q + 2 * -1 * GA e ψ p s q r
  --> u2 : 0 ≤ dot M Z2 fun p q r s => (if q = s then g1 e ψ p r else 0) - 2 * GA e ψ p s r q
  rw [dcomm] at u0 u1 u2
  --> u0 : 0 ≤ dot M (fun p q r s => (if q = s then g1 e ψ p r else 0) - GA e (ps ψ) p s r q + 2 * 1 * GA e ψ p s q r) Z0
  --> u1 : 0 ≤ dot M (fun p q r s => …) Z1
  --> u2 : 0 ≤ dot M (fun p q r s => (if q = s then g1 e ψ p r else 0) - 2 * GA e ψ p s r q) Z2
  simp only [dadd, dsub, dmul, dctr] at u0 u1 u2
  --> u0 : 0 ≤ (d2 M (g1 e ψ) fun p r => ∑ q ∈ range M, Z0 p q r q) - dot M (fun p q r s => GA e (ps ψ) p s r q) Z0 + 2 * 1 * dot M (fun p q r s => GA e ψ p s q r) Z0
  --> u1 : 0 ≤ (d2 M (g1 e ψ) fun p r => ∑ q ∈ range M, Z1 p q r q) - dot M (fun p q r s => GA e (ps ψ) p s r q) Z1 + 2 * -1 * dot M (fun p q r s => GA e ψ p s q r) Z1
  --> u2 : 0 ≤ (d2 M (g1 e ψ) fun p r => ∑ q ∈ range M, Z2 p q r q) - 2 * dot M (fun p q r s => GA e ψ p s r q) Z2
  have m1 : ∀ G Z : T4, dot M (fun p q r s => G p s r q) Z = dot M (fun p q r s => Z p s r q) G := fun G Z => by rw [dcomm, dot, S23, S34, S23]; /-> G Z : T4  ⊢ (S4 M fun p q r s => Z p s r q * G p q r s) = dot M (fun p q r s => Z p s r q) G -/ rfl
  have m2 : ∀ G Z : T4, dot M (fun p q r s => G p s q r) Z = dot M (fun p q r s => Z p r s q) G := fun G Z => by rw [dcomm, dot, S34, S23]; /-> G Z : T4  ⊢ (S4 M fun p q r s => Z p r s q * G p q r s) = dot M (fun p q r s => Z p r s q) G -/ rfl
  rw [m1 (GA e (ps ψ)), m2 (GA e ψ)] at u0 u1; rw [m1 (GA e ψ)] at u2
  --> u0 : 0 ≤ … - dot M (fun p q r s => Z0 p s r q) (GA e (ps ψ)) + 2 * 1 * dot M (fun p q r s => Z0 p r s q) (GA e ψ)
  --> u1 : 0 ≤ … - dot M (fun p q r s => Z1 p s r q) (GA e (ps ψ)) + 2 * -1 * dot M (fun p q r s => Z1 p r s q) (GA e ψ)
  --> u2 : 0 ≤ (d2 M (g1 e ψ) fun p r => ∑ q ∈ range M, Z2 p q r q) - 2 * dot M (fun p q r s => Z2 p s r q) (GA e ψ)
  have sm : ∀ χ p q, g1 e ψ p q - ∑ r ∈ range M, GA e χ p r q r = g1 e ψ q p - ∑ r ∈ range M, GA e χ q r p r := fun χ p q => by congr 1; exact ip_comm _ _; /-> χ : Config 4 → ℝ;  p q : ℕ  ⊢ ∑ r ∈ range M, GA e χ p r q r = ∑ r ∈ range M, GA e χ q r p r -/ exact sum_congr rfl fun _ _ => GA_T ..
  have c1 := psd_trace pa (C.c _ (.inl rfl)) fun p _ q _ => sm ..
  --> c1 : 0 ≤ ∑ i ∈ range M, ∑ j ∈ range M, (Ya i j + Ha i j) * (g1 e ψ i j - ∑ r ∈ range M, GA e ψ i r j r)
  have c2 := psd_trace pb (C.c _ (.inr rfl)) fun p _ q _ => sm ..
  --> c2 : 0 ≤ ∑ i ∈ range M, ∑ j ∈ range M, Cb i j * (g1 e ψ i j - ∑ r ∈ range M, GA e (ps ψ) i r j r)
  have c3 := psd_trace qa C.ha fun p _ q _ => by rw [sm]; /-> p : ℕ;  x✝¹ : p < M;  q : ℕ;  x✝ : q < M  ⊢ (if p = q then 1 - ∑ r ∈ range M, g1 e ψ r r else 0) - 2 * (g1 e ψ q p - ∑ r ∈ range M, GA e ψ q r p r) = (if q = p then 1 - ∑ r ∈ range M, g1 e ψ r r else 0) - 2 * (g1 e ψ q p - ∑ r ∈ range M, GA e ψ q r p r) -/ simp only [eq_comm]
  --> c3 : 0 ≤ ∑ i ∈ range M, ∑ j ∈ range M, Ha i j * ((if i = j then 1 - ∑ r ∈ range M, g1 e ψ r r else 0) - 2 * (g1 e ψ i j - ∑ r ∈ range M, GA e ψ i r j r))
  have c4 := psd_trace qb C.hb fun p _ q _ => by rw [sm]; /-> p : ℕ;  x✝¹ : p < M;  q : ℕ;  x✝ : q < M  ⊢ (if p = q then 1 - ∑ r ∈ range M, g1 e ψ r r else 0) - (g1 e ψ q p - ∑ r ∈ range M, GA e (ps ψ) q r p r) = (if q = p then 1 - ∑ r ∈ range M, g1 e ψ r r else 0) - (g1 e ψ q p - ∑ r ∈ range M, GA e (ps ψ) q r p r) -/ simp only [eq_comm]
  --> c4 : 0 ≤ ∑ i ∈ range M, ∑ j ∈ range M, Hb i j * ((if i = j then 1 - ∑ r ∈ range M, g1 e ψ r r else 0) - (g1 e ψ i j - ∑ r ∈ range M, GA e (ps ψ) i r j r))
  have y : d2 M (fun p r => 2 * Ya p r) (g1 e ψ) = _ := congrArg (d2 M · (g1 e ψ)) (funext₂ fun p r => by rw [hY, mul_div_cancel₀ _ two_ne_zero])
  --> y : d2 M (fun p r => 2 * Ya p r) (g1 e ψ) = d2 M (fun p r => 2 * F p r - ∑ q ∈ range M, (Z0 p q r q + Z1 p q r q + Z2 p q r q) - (Cb p r - Hb p r) + if p = r then ∑ t ∈ range M, (Ha t t + Hb t t) else 0) (g1 e ψ)
  rw [hh, n]
  --> ⊢ g ≤ c * 1 + d2 M F (g1 e ψ) + dot M A (GA e ψ) + dot M B (GA e (ps ψ))
  have dc : ∀ X, d2 M (g1 e ψ) X = d2 M X (g1 e ψ) := fun X => by simp only [d2, mul_comm]
  rw [dc] at u0 u1 u2
  --> u0 : 0 ≤ d2 M (fun p r => ∑ q ∈ range M, Z0 p q r q) (g1 e ψ) - … + …
  --> u1 : 0 ≤ d2 M (fun p r => ∑ q ∈ range M, Z1 p q r q) (g1 e ψ) - … + …
  --> u2 : 0 ≤ d2 M (fun p r => ∑ q ∈ range M, Z2 p q r q) (g1 e ψ) - 2 * dot M (fun p q r s => Z2 p s r q) (GA e ψ)
  have dg : ∀ f : ℕ → ℕ → ℝ, ∑ p ∈ range M, ∑ q ∈ range M, (if p = q then f p q else 0) = ∑ p ∈ range M, f p p := fun f => sum_congr rfl fun p hp => by rw [sum_ite_eq, if_pos hp]
  simp only [d2, mul_sub, sub_mul, add_mul, sum_add_distrib, sum_sub_distrib, mul_ite, ite_mul, mul_zero, zero_mul, dg, mul_one, mul_assoc, mul_left_comm _ (2:ℝ), ← mul_sum, ← sum_mul] at a b u0 u1 u2 c1 c2 c3 c4 y hc ⊢
  --> a : 0 ≤ … + ∑ x ∈ range M, ∑ x_1 ∈ range M, Ya x x_1 * ∑ q ∈ range M, GA e ψ x q x_1 q + (… + ∑ x ∈ range M, ∑ x_1 ∈ range M, Ya x x_1 * ∑ q ∈ range M, GA e ψ x q x_1 q)
  --> b : 0 ≤ … + (∑ x ∈ range M, ∑ x_1 ∈ range M, Cb x x_1 * ∑ q ∈ range M, GA e (ps ψ) x q x_1 q - ∑ x ∈ range M, ∑ x_1 ∈ range M, Hb x x_1 * ∑ q ∈ range M, GA e (ps ψ) x q x_1 q) + 0.8 * GA e (ps ψ) 0 1 0 1 + 1 * ∑ i ∈ range M, ∑ i_1 ∈ range M, GA e (ps ψ) i i_1 i i_1 + -(1 * ∑ i ∈ range M, ∑ i_1 ∈ range M, GA e (ps ψ) i i_1 i i_1)
  --> u0 : 0 ≤ ∑ x ∈ range M, ∑ x_1 ∈ range M, (∑ q ∈ range M, Z0 x q x_1 q) * g1 e ψ x x_1 - … + 2 * …
  --> u1 : 0 ≤ ∑ x ∈ range M, ∑ x_1 ∈ range M, (∑ q ∈ range M, Z1 x q x_1 q) * g1 e ψ x x_1 - … + 2 * (-1 * …)
  --> u2 : 0 ≤ ∑ x ∈ range M, ∑ x_1 ∈ range M, (∑ q ∈ range M, Z2 x q x_1 q) * g1 e ψ x x_1 - …
  --> c1 : 0 ≤ ∑ x ∈ range M, ∑ x_1 ∈ range M, Ya x x_1 * g1 e ψ x x_1 + ∑ x ∈ range M, ∑ x_1 ∈ range M, Ha x x_1 * g1 e ψ x x_1 - (∑ x ∈ range M, ∑ x_1 ∈ range M, Ya x x_1 * ∑ r ∈ range M, GA e ψ x r x_1 r + ∑ x ∈ range M, ∑ x_1 ∈ range M, Ha x x_1 * ∑ r ∈ range M, GA e ψ x r x_1 r)
  --> c2 : 0 ≤ ∑ x ∈ range M, ∑ x_1 ∈ range M, Cb x x_1 * g1 e ψ x x_1 - ∑ x ∈ range M, ∑ x_1 ∈ range M, Cb x x_1 * ∑ r ∈ range M, GA e (ps ψ) x r x_1 r
  --> c3 : 0 ≤ ∑ x ∈ range M, Ha x x - (∑ x ∈ range M, Ha x x) * ∑ r ∈ range M, g1 e ψ r r - (2 * ∑ i ∈ range M, ∑ i_1 ∈ range M, Ha i i_1 * g1 e ψ i i_1 - 2 * ∑ i ∈ range M, ∑ i_1 ∈ range M, Ha i i_1 * ∑ r ∈ range M, GA e ψ i r i_1 r)
  --> c4 : 0 ≤ ∑ x ∈ range M, Hb x x - (∑ x ∈ range M, Hb x x) * ∑ r ∈ range M, g1 e ψ r r - (∑ x ∈ range M, ∑ x_1 ∈ range M, Hb x x_1 * g1 e ψ x x_1 - ∑ x ∈ range M, ∑ x_1 ∈ range M, Hb x x_1 * ∑ r ∈ range M, GA e (ps ψ) x r x_1 r)
  --> hc : 4 * g + 0.4 + 2 * (∑ x ∈ range M, Ha x x + ∑ x ∈ range M, Hb x x) ≤ 4 * c
  --> ⊢ g ≤ c + ∑ p ∈ range M, ∑ q ∈ range M, F p q * g1 e ψ p q + dot M A (GA e ψ) + dot M B (GA e (ps ψ))
  linarith
end L
end
end

-- Module Low
def Low.Facts : Prop :=
  (∀ «p» : ℕ, «p» < Numerics.«nM» → ((0 : ℝ) < (Numerics.«La» «p»))) ∧
  (∀ «p» : ℕ, «p» < Numerics.«nM» → (∀ «q» : ℕ, «q» < Numerics.«nM» → (∀ «t» : ℕ, «t» < Numerics.«nM» → (∀ «u» : ℕ, «u» < Numerics.«nM» → ((((Numerics.«blo» (Numerics.«cl» «p» «q») «t») + (Numerics.«bln» … (the rest restates the numerics in Lean)
section
noncomputable section
namespace L
open QM Finset Numerics
variable {ψ : Config 4 → ℝ} {ε : ℝ}
theorem mmb (h : Low.Facts) {A B : T4} (a : ∀ p q r s, cl p q ≠ cl r s → A p q r s = 0) (b : ∀ p < nM, ∀ q < nM, ∀ r < nM, ∀ s < nM, cl p q ≠ cl r s → B p q r s = 0) {p q r s} (hp : p < nM) (hq : q < nM) (hr : r < nM) (hs : s < nM) :
    mm nM A B p q r s = if cl p q = cl r s then ∑ t ∈ range nM, ∑ u ∈ range (bln (cl p q) t), A p q t (blo (cl p q) t + u) * B t (blo (cl p q) t + u) r s else 0 := by
  unfold mm; split
  --> h✝ : cl p q = cl r s  ⊢ ∑ t ∈ range nM, ∑ u ∈ range nM, A p q t u * B t u r s = …
  · refine sum_congr rfl fun t ht => ?_
    --> t : ℕ;  ht : t ∈ range nM
    --> ⊢ ∑ u ∈ range nM, A p q t u * B t u r s = ∑ u ∈ range (bln (cl p q) t), A p q t (blo (cl p q) t + u) * B t (blo (cl p q) t + u) r s
    have k := h.2.1 p hp q hq t (mem_range.1 ht)
    --> k : ∀ u < nM, blo (cl p q) t + bln (cl p q) t ≤ nM ∧ (cl p q ≠ cl t u ∨ blo (cl p q) t ≤ u ∧ u < blo (cl p q) t + bln (cl p q) t)
    have k0 := (k p hp).1
    --> k0 : blo (cl p q) t + bln (cl p q) t ≤ nM
    refine Eq.trans ?_ (sum_Ico_add (fun u => A p q t u * B t u r s) 0 _ _).symm |>.trans (by rw [range_eq_Ico])
    --> ⊢ … = ∑ x ∈ Ico (0 + blo (cl p q) t) (bln (cl p q) t + blo (cl p q) t), A p q t x * B t x r s
    refine (sum_subset (fun u => by simp; omega) fun u hu hn => ?_).symm
    --> u : ℕ;  hu : u ∈ range nM;  hn : u ∉ Ico (0 + blo (cl p q) t) (bln (cl p q) t + blo (cl p q) t)
    --> ⊢ A p q t u * B t u r s = 0
    rw [a, zero_mul]; have := k u (mem_range.1 hu); simp at hn; /-> this : blo (cl p q) t + bln (cl p q) t ≤ nM ∧ (cl p q ≠ cl t u ∨ blo (cl p q) t ≤ u ∧ u < blo (cl p q) t + bln (cl p q) t);  hn : blo (cl p q) t ≤ u → bln (cl p q) t + blo (cl p q) t ≤ u  ⊢ cl p q ≠ cl t u -/ omega
  --> h✝ : ¬cl p q = cl r s  ⊢ ∑ t ∈ range nM, ∑ u ∈ range nM, A p q t u * B t u r s = 0
  · refine sum_eq_zero fun t ht => sum_eq_zero fun u hu => ?_
    --> t : ℕ;  ht : t ∈ range nM;  u : ℕ;  hu : u ∈ range nM
    by_cases k : cl p q = cl t u
    --> k : cl p q = cl t u
    · rw [b t (mem_range.1 ht) u (mem_range.1 hu) r hr s hs (by omega), mul_zero]
    --> k : ¬cl p q = cl t u
    · rw [a _ _ _ _ k, zero_mul]
theorem Vh_eq (h : Low.Facts) {p q r s} (a : p < nM) (b : q < nM) (c : r < nM) (d : s < nM) (l : r ≤ p) : mm nM Vt (mm nM Rb fun p q r s => Vt r s p q) p q r s = Vh p q r s := by
  rw [Vh, if_pos l]
  --> ⊢ … = if cl p q = cl r s then ∑ t ∈ range nM, ∑ u ∈ range (bln (cl p q) t), Vt p q t (blo (cl p q) t + u) * Wt r s t (blo (cl p q) t + u) else 0
  refine Eq.trans ?_ (mmb h (A := Vt) (B := fun p q r s => Wt r s p q) (fun _ _ _ _ k => if_neg k) (fun _ _ _ _ _ _ _ _ k => if_neg k) a b c d)
  --> ⊢ mm nM Vt (mm nM Rb fun p q r s => Vt r s p q) p q r s = mm nM Vt (fun p q r s => Wt r s p q) p q r s
  refine sum_congr rfl fun t ht => sum_congr rfl fun u hu => congrArg _ ?_
  --> t : ℕ;  ht : t ∈ range nM;  u : ℕ;  hu : u ∈ range nM
  --> ⊢ mm nM Rb (fun p q r s => Vt r s p q) t u r s = (fun p q r s => Wt r s p q) t u r s
  exact mmb h (A := Rb) (B := fun p q r s => Vt r s p q) (fun _ _ _ _ k => if_neg k) (fun _ _ _ _ _ _ _ _ k => if_neg k.symm) (mem_range.1 ht) (mem_range.1 hu) c d
theorem Rb_s (f : Eri.Facts) (p q r s) : Rb p q r s = Rb r s p q := by
  unfold Rb; rw [← RR_eq f, rr_c, RR_eq f]; /-> ⊢ (if cl p q = cl r s then RR r s p q + if p = r ∧ q = s then ↑nM * ↑nM * dlt else 0 else 0) = if cl r s = cl p q then RR r s p q + if r = p ∧ s = q then ↑nM * ↑nM * dlt else 0 else 0 -/ exact if_congr eq_comm (congrArg _ (if_congr (by omega) rfl rfl)) rfl
theorem Vb_eq (f : Eri.Facts) (h : Low.Facts) (G) : dot nM (VB nM (fun p q r s => Vt r s p q) Rb) G = dot nM Vb G := dcon fun p a q b r c s d => by
  --> ⊢ VB nM (fun p q r s => Vt r s p q) Rb p q r s = Vb p q r s
  rw [VB, Vb]; refine congrArg _ ?_; split
  --> h✝ : r ≤ p
  --> ⊢ mm nM (fun p q r s => Vt p q r s) (mm nM Rb fun p q r s => Vt r s p q) p q r s = Vh p q r s
  · exact Vh_eq h a b c d ‹_›
  --> h✝ : ¬r ≤ p
  --> ⊢ mm nM (fun p q r s => Vt p q r s) (mm nM Rb fun p q r s => Vt r s p q) p q r s = Vh r s p q
  · rw [← Vh_eq h c d a b (by omega)]; simp only [mmP, mul_sum]; rw [sum_comm]
    --> ⊢ ∑ y ∈ PP nM, ∑ x ∈ PP nM, Vt p q x.1 x.2 * (Rb x.1 x.2 y.1 y.2 * Vt r s y.1 y.2) = ∑ x ∈ PP nM, ∑ i ∈ PP nM, Vt r s x.1 x.2 * (Rb x.1 x.2 i.1 i.2 * Vt p q i.1 i.2)
    refine sum_congr rfl fun I _ => sum_congr rfl fun J _ => ?_
    --> I : ℕ × ℕ;  x✝¹ : I ∈ PP nM;  J : ℕ × ℕ;  x✝ : J ∈ PP nM
    --> ⊢ Vt p q J.1 J.2 * (Rb J.1 J.2 I.1 I.2 * Vt r s I.1 I.2) = Vt r s I.1 I.2 * (Rb I.1 I.2 J.1 J.2 * Vt p q J.1 J.2)
    rw [Rb_s f]; /-> ⊢ Vt p q J.1 J.2 * (Rb I.1 I.2 J.1 J.2 * Vt r s I.1 I.2) = … -/ ring
theorem KK_s (k p q r s) : KK k p q r s = KK k r s p q := by unfold KK Ks; /-> ⊢ (if cl p q = cl r s then (if k = 0 then (Afull p q r s + Afull r s p q) / 2 else (Bfull p q r s + Bfull r s p q) / 2) - if p = r ∧ q = s then ↑nM * ↑nM * dlt else 0 else 0) = if cl r s = cl p q then (if k = 0 then (Afull r s p q + Afull p q r s) / 2 else (Bfull r s p q + Bfull p q r s) / 2) - if r = p ∧ s = q then ↑nM * ↑nM * dlt else 0 else 0 -/ simp only [eq_comm, add_comm]
theorem fin_pos (o : Orb.Facts) (h : Low.Facts) (S : St ψ ε) : 0 ≤ hh nM ee cc0 F1 (KK 0) (KK 1) ψ := by
  have ⟨_, _, _, _, cz, c1, zg, zl, ya, zc, hc, da, db, res, _⟩ := h
  --> left✝³ : ∀ p < nM, 0 < La p
  --> left✝² : ∀ p < nM, ∀ q < nM, ∀ t < nM, ∀ u < nM, blo (cl p q) t + bln (cl p q) t ≤ nM ∧ (cl p q ≠ cl t u ∨ blo (cl p q) t ≤ u ∧ u < blo (cl p q) t + bln (cl p q) t)
  --> left✝¹ : ∀ p < nM, ∀ q < nM, ∀ r < nM, ∀ s < nM, |(RR p q r s + if p = r ∧ q = s then ↑nM * ↑nM * dlt else 0) - Rb p q r s| ≤ dlt
  --> left✝ : ∀ k < 2, ∀ p < nM, ∀ q < nM, ∀ r < nM, ∀ s < nM, |(KK k p q r s + if p = r ∧ q = s then ↑nM * ↑nM * dlt else 0) - Ks k p q r s| ≤ dlt
  --> cz : ∀ p < nM, ∀ q < nM, ∀ r < nM, ∀ s < nM, cl p q = cl r s ∨ cA r s p q = 0 ∧ cB r s p q = 0
  --> c1 : 0 < cB 0 1 0 1;  zg : ∀ k < 3, psd (dim 9) fun i j => ZG k i j
  --> zl : ∀ p < nM, ∀ q < nM, zp p q < dim 9;  ya : psd nM fun p q => Yb p q + ZC 1 p q
  --> zc : ∀ k < 3, psd nM fun p q => ZC k p q
  --> hc : 4 * 15e-3 + 0.4 + 2 * ∑ t ∈ range nM, (ZC 1 t t + ZC 2 t t) ≤ 4 * cc0
  --> da : psd (nM * nM) fun i j => DA (i / nM) (i % nM) (j / nM) (j % nM)
  --> db : psd (nM * nM) fun i j => DB (i / nM) (i % nM) (j / nM) (j % nM);  res : res2 ≤ 15e-3 * ener
  --> right✝ : True
  have Z : ∀ k < 3, P4 nM (Z4 k) := fun k hk x => by
    --> k : ℕ;  hk : k < 3;  x : ℕ → ℝ
    refine (psd_reindex (zg k hk) (range (nM*nM)) (fun i => zp (i/nM) (i%nM)) (fun i hi => zl _ (Nat.div_lt_of_lt_mul (mem_range.1 hi)) _ (Nat.mod_lt _ (by have := o.2.1; omega))) fun i => x i * zm (i/nM) (i%nM)).trans_eq ?_
    --> ⊢ ∑ a ∈ range (nM * nM), ∑ b ∈ range (nM * nM), x a * zm (a / nM) (a % nM) * ZG k (zp (a / nM) (a % nM)) (zp (b / nM) (b % nM)) * (x b * zm (b / nM) (b % nM)) = …
    unfold Z4; sr; /-> x✝² : x✝³ ∈ range (nM * nM);  x✝ : x✝¹ ∈ range (nM * nM)  ⊢ x x✝³ * zm (x✝³ / nM) (x✝³ % nM) * ZG k (zp (x✝³ / nM) (x✝³ % nM)) (zp (x✝¹ / nM) (x✝¹ % nM)) * (x x✝¹ * zm (x✝¹ / nM) (x✝¹ % nM)) = x x✝³ * (fun i j => zm (i / nM) (i % nM) * ZG k (zp (i / nM) (i % nM)) (zp (j / nM) (j % nM)) * zm (j / nM) (j % nM)) x✝³ x✝¹ * x x✝¹ -/ ring
  refine temple (ee_on o) o.2.1 (g := 0.015) (c := fun p q r s => cB r s p q) (x := xr) (σ := sg) (fun p q => ?_) (KK_s 0) (KK_s 1) rfl c1.ne' (by norm_num) (fun p a q b r c s d => ?_) res (fun ψ ε S z => ?_) S
  --> p q : ℕ  ⊢ F1 p q = F1 q p
  · by_cases k : p = q; rw [k]; /-> k : ¬p = q -/ simp only [F1, if_neg k, if_neg (Ne.symm k), FF_s p q]
  --> p : ℕ;  a : p < nM;  q : ℕ;  b : q < nM;  r : ℕ;  c : r < nM;  s : ℕ;  d : s < nM
  --> ⊢ sig nM cc0 F1 (KK 0) (KK 1) (fun p q r s => cB r s p q) p q r s = sg p q r s
  · have B : ∀ r < nM, ∀ s < nM, s ≤ r → mm nM (KK 1) (fun p q r s => cB r s p q) p q r s = sB p q r s := fun r c s d l => by
      --> c✝ : r✝ < nM;  d✝ : s✝ < nM;  l : s ≤ r
      --> ⊢ mm nM (KK 1) (fun p q r s => cB r s p q) p q r s = sB p q r s
      rw [sB, if_pos l]; /-> ⊢ … = if cl p q = cl r s then ∑ t ∈ range nM, ∑ u ∈ range (bln (cl p q) t), KK 1 p q t (blo (cl p q) t + u) * cB r s t (blo (cl p q) t + u) else 0 -/ exact mmb h (A := KK 1) (fun _ _ _ _ k => if_neg k) (fun p a q b r c s d k => ((cz p a q b r c s d).resolve_left k).2) a b c d
    rw [sig, sg]; congr 1
    --> ⊢ cc0 * cB r s p q + ∑ t ∈ range nM, F1 p t * cB r s t q + mm nM (KK 0) (t23 fun p q r s => cB r s p q) p r q s = cc0 * cB r s p q + ∑ t ∈ range nM, F1 p t * cB r s t q + sA p r q s
    · congr 1; /-> ⊢ mm nM (KK 0) (t23 fun p q r s => cB r s p q) p r q s = sA p r q s -/ exact mmb h (A := KK 0) (B := fun p q r s => cA r s p q) (fun _ _ _ _ k => if_neg k) (fun p a q b r c s d k => ((cz p a q b r c s d).resolve_left k).1) a c b d
    --> ⊢ mm nM (KK 1) (fun p q r s => cB r s p q) p q r s = if s ≤ r then sB p q r s else -sB p q s r
    · split
      --> h✝ : s ≤ r  ⊢ mm nM (KK 1) (fun p q r s => cB r s p q) p q r s = sB p q r s
      · exact B r c s d ‹_›
      --> h✝ : ¬s ≤ r  ⊢ mm nM (KK 1) (fun p q r s => cB r s p q) p q r s = -sB p q s r
      · rw [← B s d r c (by omega)]; simp only [mm, ← sum_neg_distrib]; sr; simp only [cB, xan]; /-> x✝² : x✝³ ∈ range nM;  x✝ : x✝¹ ∈ range nM  ⊢ KK 1 p q x✝³ x✝¹ * (((xr x✝³ x✝¹ r s - xr x✝¹ x✝³ r s - xr x✝³ x✝¹ s r + xr x✝¹ x✝³ s r) / 4 + (xr r s x✝³ x✝¹ - xr s r x✝³ x✝¹ - xr r s x✝¹ x✝³ + xr s r x✝¹ x✝³) / 4) / 2) = -(KK 1 p q x✝³ x✝¹ * (((xr x✝³ x✝¹ s r - xr x✝¹ x✝³ s r - xr x✝³ x✝¹ r s + xr x✝¹ x✝³ r s) / 4 + (xr s r x✝³ x✝¹ - xr r s x✝³ x✝¹ - xr s r x✝¹ x✝³ + xr r s x✝¹ x✝³) / 4) / 2)) -/ ring
  --> S✝ : St ψ✝ ε✝;  z : amp ee ψ 0 1 0 1 = 0  ⊢ 15e-3 * ip ψ ψ ≤ hh nM ee cc0 F1 (KK 0) (KK 1) ψ
  · exact gap_cert (ee_on o) o.2.1 (Ya := Yb) (Cb := ZC 0) (Ha := ZC 1) (Hb := ZC 2) (RA := RA) (RB := RB) (Z 0 (by simp)) (Z 1 (by simp)) (Z 2 (by simp)) ya (zc 0 (by simp)) (zc 1 (by simp)) (zc 2 (by simp)) (fun _ _ => rfl) rfl rfl da db hc S z
theorem low_main (o : Orb.Facts) (f1 : One.Facts) (f2 : Eri.Facts) (f3 : Tl.Facts) (h : Low.Facts) (S : St ψ ε) (T : Test ψ) :
    (Elow / 4 + 1.5) * ip ψ ψ ≤ h1 (pot 4 7 3) ψ + vv ψ + vv (ps ψ) / 2 := by
  have ⟨l0, _, hR, hK, _⟩ := h
  --> l0 : ∀ p < nM, 0 < La p
  --> left✝ : ∀ p < nM, ∀ q < nM, ∀ t < nM, ∀ u < nM, blo (cl p q) t + bln (cl p q) t ≤ nM ∧ (cl p q ≠ cl t u ∨ blo (cl p q) t ≤ u ∧ u < blo (cl p q) t + bln (cl p q) t)
  --> hR : ∀ p < nM, ∀ q < nM, ∀ r < nM, ∀ s < nM, |(RR p q r s + if p = r ∧ q = s then ↑nM * ↑nM * dlt else 0) - Rb p q r s| ≤ dlt
  --> hK : ∀ k < 2, ∀ p < nM, ∀ q < nM, ∀ r < nM, ∀ s < nM, |(KK k p q r s + if p = r ∧ q = s then ↑nM * ↑nM * dlt else 0) - Ks k p q r s| ≤ dlt
  have on := ee_on o; have m1 := o.2.1; have m0 : 0 < nM := by omega
  --> on : ON (range nM) ee;  m1 : 1 < nM
  simp only [← RR_eq f2] at hR
  --> hR : ∀ p < nM, ∀ q < nM, ∀ r < nM, ∀ s < nM, |(ip (rr (tp (ee p) (ee q))) (tp (ee r) (ee s)) + …) - Rb p q r s| ≤ dlt
  have P := pair_main (tailD f1) S T on m1 (φ := fun a => Lf 0 0 a 1 0) (fun _ => Lf_r ..) mf_d df_r smd (K := max (kap 0) (kap 1)) (l := 0.45) (κ := kap) (by norm_num) l0
    (fun a ha => ⟨kap_le a, by interval_cases a <;> simp⟩) (fun a ha => cR_le f3 ha on) (fun p _ a ha => cdd_le f3 ha p)
  have A := baz2 S.r ee_r (φ := fun a => Lf 0 0 a 1 0) (fun _ => Lf_r ..) (fun p q r s => Vt r s p q) 2 hR
  --> A : dot nM (VB nM (fun p q r s => Vt r s p q) Rb) (GA ee ψ) + ∑ a ∈ range 2, (2 * ip (Y ψ (Lf 0 0 a 1 0)) (Y ψ (tp (ee a) (ee a))) - ∑ b ∈ range 2, ip (rr (Lf 0 0 a 1 0)) (Lf 0 0 b 1 0) * GA ee ψ a a b b - 2 * d2 nM (fun p q => d2 nM (fun r s => ip (tp (ee r) (ee s)) (rr (Lf 0 0 a 1 0))) fun r s => Vt p q r s) fun p q => GA ee ψ p q a a) ≤ vv ψ
  have B := baz2 (ps_r S.r) ee_r (φ := fun a => Lf 0 0 a 1 0) (fun _ => Lf_r ..) (fun p q r s => Vt r s p q) 0 hR
  --> B : dot nM (VB nM (fun p q r s => Vt r s p q) Rb) (GA ee (ps ψ)) + ∑ a ∈ range 0, (2 * ip (Y (ps ψ) (Lf 0 0 a 1 0)) (Y (ps ψ) (tp (ee a) (ee a))) - ∑ b ∈ range 0, ip (rr (Lf 0 0 a 1 0)) (Lf 0 0 b 1 0) * GA ee (ps ψ) a a b b - 2 * d2 nM (fun p q => d2 nM (fun r s => ip (tp (ee r) (ee s)) (rr (Lf 0 0 a 1 0))) fun r s => Vt p q r s) fun p q => GA ee (ps ψ) p q a a) ≤ vv (ps ψ)
  rw [Vb_eq f2 h] at A B
  --> A : dot nM Vb (GA ee ψ) + … ≤ vv ψ;  B : dot nM Vb (GA ee (ps ψ)) + … ≤ vv (ps ψ)
  have a : dot nM (KK 0) (GA ee ψ) ≤ dot nM (sy Afull) (GA ee ψ) := off_le (fun p q => Y_r S.r (tp_d (ee_r p) (ee_r q))) (hK 0 (by simp))
  have b : dot nM (KK 1) (GA ee (ps ψ)) ≤ dot nM (sy Bfull) (GA ee (ps ψ)) := off_le (fun p q => Y_r (ps_r S.r) (tp_d (ee_r p) (ee_r q))) (hK 1 (by simp))
  rw [dsy _ GA_T] at a b
  --> a : dot nM (KK 0) (GA ee ψ) ≤ dot nM Afull (GA ee ψ)
  --> b : dot nM (KK 1) (GA ee (ps ψ)) ≤ dot nM Bfull (GA ee (ps ψ))
  have F := fin_pos o h S
  --> F : 0 ≤ hh nM ee cc0 F1 (KK 0) (KK 1) ψ
  have two : ∀ f : ℕ → ℕ → ℝ, ∑ p ∈ range nM, ∑ q ∈ range nM, (if p = q ∧ p < 2 then f p q else 0) = f 0 0 + f 1 1 := fun f => by
    --> f : ℕ → ℕ → ℝ  ⊢ (∑ p ∈ range nM, ∑ q ∈ range nM, if p = q ∧ p < 2 then f p q else 0) = f 0 0 + f 1 1
    rw [sum_congr rfl (g := fun p => if p < 2 then f p p else 0) fun p hp => by simp only [ite_and, sum_ite_eq, hp, if_true], sum_lt (m := 2) m1]; /-> ⊢ ∑ i ∈ range 2, f i i = f 0 0 + f 1 1 -/ simp [sum_range_succ]
  have e1 : ∀ a < 2, d2 nM (fun p q => ip (tp (ee p) (ee q)) (mf a) + ip (ee q) (df a p)) = d2 nM fun p q => mE a p q + dE a p q := fun a ha => by
    --> a : ℕ;  ha : a < 2
    --> ⊢ (d2 nM fun p q => ip (tp (ee p) (ee q)) (mf a) + ip (ee q) (df a p)) = d2 nM fun p q => mE a p q + dE a p q
    ext G; refine sum_congr rfl fun p hp => ?_; /-> G : ℕ → ℕ → ℝ;  p : ℕ;  hp : p ∈ range nM  ⊢ ∑ q ∈ range nM, (fun p q => …) p q * G p q = ∑ q ∈ range nM, (fun p q => mE a p q + dE a p q) p q * G p q -/ simp only [mE_eq f3 ha on hp, dE_eq f3 ha]
  have e2 : ∀ a < 2, ∀ r s, ip (tp (ee r) (ee s)) (Lf 3 0 a 1 0) = PQ a 5 r s := fun a ha => PQ_eq f3 ha 5
  simp only [sum_range_succ _ 1, sum_range_one, sum_range_zero, Lf_rr, LL0, e1 0 two_pos, e1 1 one_lt_two, e2 0 two_pos, e2 1 one_lt_two] at P A B
  --> B : dot nM Vb (GA ee (ps ψ)) + 0 ≤ vv (ps ψ)
  rw [← cs, ← cs] at P
  have e3 : d2 nM F1 (g1 ee ψ) = d2 nM FF (g1 ee ψ) - (2 * ∑ p ∈ range nM, La p * g1 ee ψ p p + HC / 8 * g1 ee ψ 0 0 + 2 * HC * g1 ee ψ 1 1) := by
    simp only [d2, F1, sub_mul, sum_sub_distrib, ite_mul, zero_mul]; congr 1
    --> ⊢ (∑ x ∈ range nM, ∑ x_1 ∈ range nM, if x = x_1 then ((2 * La x + if x = 0 then HC / 8 else 0) + if x = 1 then 2 * HC else 0) * g1 ee ψ x x_1 else 0) = … + 2 * HC * g1 ee ψ 1 1
    rw [sum_congr rfl fun p hp => by rw [sum_ite_eq, if_pos hp]]; /-> ⊢ ∑ p ∈ range nM, ((2 * La p + if p = 0 then HC / 8 else 0) + if p = 1 then 2 * HC else 0) * g1 ee ψ p p = … -/ simp [add_mul, sum_add_distrib, m0, m1, mul_sum, mul_assoc]
  have e4 : dot nM Bfull (GA ee (ps ψ)) = dot nM Vb (GA ee (ps ψ)) / 2 + (HC / 8 * GA ee (ps ψ) 0 1 0 1 + 2 * HC * GA ee (ps ψ) 1 0 1 0) := by
    unfold Bfull; rw [dadd, ddiv, ddiag]; /-> ⊢ dot nM Vb (GA ee (ps ψ)) / 2 + ∑ p ∈ range nM, ∑ q ∈ range nM, ((if p = 0 ∧ q = 1 then HC / 8 else 0) + if p = 1 ∧ q = 0 then 2 * HC else 0) * GA ee (ps ψ) p q p q = … -/ simp [add_mul, sum_add_distrib, ite_and, m0, m1]
  have e5 : dot nM Afull (GA ee ψ) = dot nM Vb (GA ee ψ) + (d2 nM (uu2 0) (fun p q => GA ee ψ p q 0 0) + d2 nM (uu2 1) (fun p q => GA ee ψ p q 1 1)) +
      ∑ p ∈ range nM, ∑ q ∈ range nM, (0.45 + 2 * La p - if p = q ∧ p < 2 then 2 * kap p + cs p else 0) * GA ee ψ p q p q := by
    unfold Afull; rw [dadd, dadd, ddiag]; congr 2; /-> ⊢ dot nM (fun p q r s => if r = s ∧ r < 2 then uu2 r p q else 0) (GA ee ψ) = … + … -/ simp only [dot, S4, ite_mul, zero_mul, two, sum_add_distrib, d2]
  rw [hh, e3, cc0] at F
  --> F : 0 ≤ (-1.95 - Elow / 4) * ip ψ ψ + (d2 nM FF (g1 ee ψ) - (2 * ∑ p ∈ range nM, La p * g1 ee ψ p p + HC / 8 * g1 ee ψ 0 0 + 2 * HC * g1 ee ψ 1 1)) + dot nM (KK 0) (GA ee ψ) + dot nM (KK 1) (GA ee (ps ψ))
  simp only [d2, uu2, prp, hol, HC, sub_mul, add_mul, mul_sub, ite_mul, zero_mul, sum_sub_distrib, sum_add_distrib, two, mul_assoc, ← mul_sum] at P A e4 e5 F
  --> e4 : dot nM Bfull (GA ee (ps ψ)) = dot nM Vb (GA ee (ps ψ)) / 2 + ((8 * max (kap 0) (kap 1) + cs 0 + cs 1) / 8 * GA ee (ps ψ) 0 1 0 1 + 2 * (8 * (max (kap 0) (kap 1) * GA ee (ps ψ) 1 0 1 0) + cs 0 * GA ee (ps ψ) 1 0 1 0 + cs 1 * GA ee (ps ψ) 1 0 1 0))
  --> F : 0 ≤ -1.95 * ip ψ ψ - Elow / 4 * ip ψ ψ + (∑ p ∈ range nM, ∑ q ∈ range nM, FF p q * g1 ee ψ p q - (… + (8 * max (kap 0) (kap 1) + cs 0 + cs 1) / 8 * g1 ee ψ 0 0 + 2 * (8 * (max (kap 0) (kap 1) * g1 ee ψ 1 1) + cs 0 * g1 ee ψ 1 1 + cs 1 * g1 ee ψ 1 1))) + dot nM (KK 0) (GA ee ψ) + dot nM (KK 1) (GA ee (ps ψ))
  linarith
end L
end
end

-- Module Up
def Up.Facts : Prop :=
  (∀ «n» : ℕ, «n» < (Numerics.«nU») → ((Numerics.psd (4 : ℕ) fun «i» «j» : ℕ => ((Numerics.«UA» «n» «i» «j») - (if («i» = «j») then (0.0001 : ℝ) else (0 : ℝ)))) ∧ (∀ «i» : ℕ, «i» < (4 : ℕ) → (∀ «j» : ℕ, «j» < (4 : ℕ) → ((Numerics.«UA» «n» «i» «j») = (Numerics.«UA» «n» «j» «i»)))))) ∧
  (((∑ «n» ∈ Finset.range (Numerics.«nU»), (((2 : ℝ) * (∑ «o» ∈ Finset.range «n», (Numerics.«u8» «n» «o»))) + (Numerics.«u8» «n» «n»)))) < (0 : ℝ)) ∧
  True
section
noncomputable section
namespace L
open QM QM.ECG Finset Numerics
variable {ψ : Config 4 → ℝ} {ε : ℝ}
abbrev Mo := molecule 4 2 nuclei
theorem nuc_e : nuclei = [(7, nu 0), (3, nu 1)] := rfl
theorem nrep : nuclearRepulsion nuclei = 10 := by
  have : ‖nu 0 - nu 1‖ = 2.1 := (sq_eq_sq₀ (norm_nonneg _) (by norm_num)).1 (by unfold nu; co3; /-> ⊢ (0 - 0) * (0 - 0) + (0 - 0) * (0 - 0) + (zc 0 - zc 1) * (zc 0 - zc 1) = 2.1 ^ 2 -/ norm_num [zc])
  simp only [nuc_e, nuclearRepulsion, List.map, List.sum_cons, List.sum_nil, this]; /-> ⊢ 7 * 3 / 2.1 + 0 + (0 + 0) = 10 -/ norm_num
def BB (E : ℝ) (f g : Config 4 → ℝ) := form Mo f g - E * ∫ x, f x * g x
theorem BB_f (E) : IsForm Trial (BB E) := (isL2Form_form (Weight.molecule 2 nuclei)).shift E
theorem BB_p (E) (σ : Equiv.Perm (Fin 4)) (f g) : BB E (fun x => f (x ∘ σ)) (fun x => g (x ∘ σ)) = BB E f g := by
  unfold BB; rw [integral_relabel σ fun x => f x * g x]; congr 1
  --> ⊢ (form Mo (fun x => f (x ∘ ⇑σ)) fun x => g (x ∘ ⇑σ)) = form Mo f g
  refine Eq.trans ?_ (integral_relabel σ _)
  --> ⊢ … = ∫ (x : Config 4), ∑ i, ∑ k, pd (unitOf i k) f (x ∘ ⇑σ) * pd (unitOf i k) g (x ∘ ⇑σ) / (2 * Mo.mass i) + Mo.potential (x ∘ ⇑σ) * (f (x ∘ ⇑σ) * g (x ∘ ⇑σ))
  refine integral_congr_ae (.of_forall fun x => ?_); beta_reduce
  --> x : Config 4
  --> ⊢ ∑ i, ∑ k, pd (unitOf i k) (fun x => f (x ∘ ⇑σ)) x * pd (unitOf i k) (fun x => g (x ∘ ⇑σ)) x / (2 * Mo.mass i) + Mo.potential x * (f (x ∘ ⇑σ) * g (x ∘ ⇑σ)) = …
  rw [molecule_potential_comp, ← Equiv.sum_comp σ]; simp only [pd_relabel]; /-> ⊢ ∑ x_1, ∑ x_2, pd (unitOf x_1 x_2) f (x ∘ ⇑σ) * pd (unitOf x_1 x_2) g (x ∘ ⇑σ) / (2 * Mo.mass (σ x_1)) + … = … + (molecule 4 2 nuclei).potential x * (f (x ∘ ⇑σ) * g (x ∘ ⇑σ)) -/ rfl
theorem St.energy (S : St ψ ε) (T : Test ψ) : Mo.energy ψ = 4 * (h1 (pot 4 7 3) ψ + vv ψ + vv (ps ψ) / 2) - 6 * ip ψ ψ := by
  have a := (S.ex (fun i _ => ∫ x, gradSqOf i ψ x) fun σ h i _ => h.gradSqOf_eq i).1
  --> a : ∫ (x : Config 4), gradSqOf 1 ψ x = ∫ (x : Config 4), gradSqOf 0 ψ x ∧ ∫ (x : Config 4), gradSqOf 2 ψ x = ∫ (x : Config 4), gradSqOf 0 ψ x ∧ ∫ (x : Config 4), gradSqOf 3 ψ x = ∫ (x : Config 4), gradSqOf 0 ψ x
  have b := (S.ex (fun i _ => ∫ x, pot 4 7 3 (x i) * ψ x^2) fun σ h i _ => h.mean_eq fun x => pot 4 7 3 (x i)).1
  --> b : ∫ (x : Config 4), pot 4 7 3 (x 1) * ψ x ^ 2 = ∫ (x : Config 4), pot 4 7 3 (x 0) * ψ x ^ 2 ∧ ∫ (x : Config 4), pot 4 7 3 (x 2) * ψ x ^ 2 = ∫ (x : Config 4), pot 4 7 3 (x 0) * ψ x ^ 2 ∧ ∫ (x : Config 4), pot 4 7 3 (x 3) * ψ x ^ 2 = ∫ (x : Config 4), pot 4 7 3 (x 0) * ψ x ^ 2
  have c := (S.ex (fun i j => ∫ x, 1 / ‖x i - x j‖ * ψ x^2) fun σ h i j => h.mean_eq fun x => 1 / ‖x i - x j‖).2
  have d : vv (ps ψ) = ∫ x, 1 / ‖x 0 - x 1‖ * ψ x^2 := relab ![0,2,1,3] _ _ (by simp [ps, eta4])
  have p : ∀ x, Mo.potential x * ψ x^2 = ∑ i, (∑ j ∈ Iio i, 1 / ‖x i - x j‖ * ψ x^2 + pot 4 7 3 (x i) * ψ x^2) - 6 * ψ x^2 := fun x => by
    --> x : Fin 4 → Space
    --> ⊢ Mo.potential x * ψ x ^ 2 = ∑ i, (∑ j < i, 1 / ‖x i - x j‖ * ψ x ^ 2 + pot 4 7 3 (x i) * ψ x ^ 2) - 6 * ψ x ^ 2
    simp only [molecule, nrep, coulomb, ← sum_mul, Fin.sum_univ_four]; simp only [nuc_e, List.map, List.sum_cons, List.sum_nil, pot]; ring
  have w : ∀ i, Integrable fun x : Config 4 => pot 4 7 3 (x i) * ψ x^2 := fun i => by unfold pot; /-> i : Fin 4  ⊢ Integrable (fun x => (4 - 7 / ‖x i - nu 0‖ - 3 / ‖x i - nu 1‖) * ψ x ^ 2) volume -/ fun_prop
  rw [energy_eq (Weight.molecule 2 nuclei) T.trial]; simp only [p]; isplit
  --> ⊢ ∑ i, (∫ (x : Config 4), gradSqOf i ψ x) / (2 * (molecule 4 2 nuclei).mass i) + (∑ x, ((∑ i < x, ∫ (a : Fin 4 → Space), 1 / ‖a x - a i‖ * ψ a ^ 2) + ∫ (a : Fin 4 → Space), pot 4 7 3 (a x) * ψ a ^ 2) - 6 * ∫ (a : Fin 4 → Space), ψ a ^ 2) = …
  rw [d, h1, vv, ip_sq]
  --> ⊢ … + (… - 6 * ip ψ ψ) = 4 * ((((∫ (x : Config 4), gradSqOf 0 ψ x) / 2 + ∫ (x : Config 4), pot 4 7 3 (x 0) * ψ x ^ 2) + ∫ (x : Config 4), 1 / ‖x 0 - x 2‖ * ψ x ^ 2) + (∫ (x : Config 4), 1 / ‖x 0 - x 1‖ * ψ x ^ 2) / 2) - 6 * ip ψ ψ
  simp only [Fin.sum_univ_four, a, b, show Iio (0 : Fin 4) = ∅ by decide, show Iio (1 : Fin 4) = {0} by decide, show Iio (2 : Fin 4) = {0,1} by decide, show Iio (3 : Fin 4) = {0,1,2} by decide]
  simp (disch := decide) only [sum_insert, sum_singleton, sum_empty, c, molecule]; ring
theorem lower {E} (h : ∀ ψ ε, St ψ ε → Test ψ → E * ip ψ ψ ≤ Mo.energy ψ) : E ≤ quantity := by
  refine (regular_molecule 4 2 nuclei).le_groundEnergy_iff.2 fun ψ T P => ?_
  --> ψ : (Fin 4 → Space) → ℝ;  T : Test ψ;  P : (molecule 4 2 nuclei).Allowed ψ
  --> ⊢ E * ∫ (x : Fin 4 → Space), ψ x ^ 2 ≤ (molecule 4 2 nuclei).energy ψ
  have a : ∀ a b c d, ψ ![b,a,c,d] = -ψ ![a,b,c,d] := fun a b c d => by rw [← P 0 1 (by decide) (by decide), cs01]; /-> a b c d : Space  ⊢ ψ ![b, a, c, d] = ψ ![![a, b, c, d] 1, ![a, b, c, d] 0, ![a, b, c, d] 2, ![a, b, c, d] 3] -/ rfl
  have b : ∀ a b c d, ψ ![a,b,d,c] = -ψ ![a,b,c,d] := fun a b c d => by rw [← P 2 3 (by decide) (by decide), cs23]; /-> a b c d : Space  ⊢ ψ ![a, b, d, c] = ψ ![![a, b, c, d] 0, ![a, b, c, d] 1, ![a, b, c, d] 3, ![a, b, c, d] 2] -/ rfl
  have T' : Test fun x : Config 4 => ψ (x ∘ flp) := ⟨T.1.comp (by fun_prop), T.2.comp_homeomorph (Homeomorph.piCongrLeft (Y := fun _ => Space) flp).symm⟩
  have k : ∀ ε : ℝ, ε = 1 ∨ ε = -1 → 0 ≤ BB E (ε • (fun x : Config 4 => ψ (x ∘ flp)) + ψ) (ε • (fun x : Config 4 => ψ (x ∘ flp)) + ψ) := fun ε he => by
    --> ε : ℝ;  he : ε = 1 ∨ ε = -1
    --> ⊢ 0 ≤ BB E ((ε • fun x => ψ (x ∘ ⇑flp)) + ψ) ((ε • fun x => ψ (x ∘ ⇑flp)) + ψ)
    have t : Test fun x => ε * ψ (x ∘ flp) + ψ x := by have := (isL2Form_form (Weight.molecule (N := 4) 2 nuclei)).test.closed ε _ _ T' T; /-> this : Test ((ε • fun x => ψ (x ∘ ⇑flp)) + ψ) -/ exact this
    rw [BB, form_self]
    --> ⊢ 0 ≤ Mo.energy ((ε • fun x => ψ (x ∘ ⇑flp)) + ψ) - E * ∫ (x : Config 4), ((ε • fun x => ψ (x ∘ ⇑flp)) + ψ) x * ((ε • fun x => ψ (x ∘ ⇑flp)) + ψ) x
    refine sub_nonneg.2 (h (fun x => ε * ψ (x ∘ flp) + ψ x) ε ⟨t.rapid, ?_, ?_, ?_, he⟩ t) <;> intro p q r s <;> simp only [cfl, Matrix.cons_val]
    --> p q r s : Space  ⊢ ε * ψ ![r, s, q, p] + ψ ![q, p, r, s] = -(ε * ψ ![r, s, p, q] + ψ ![p, q, r, s])
    · rw [a p q, b r s p q]; /-> ⊢ ε * -ψ ![r, s, p, q] + -ψ ![p, q, r, s] = -(ε * ψ ![r, s, p, q] + ψ ![p, q, r, s]) -/ ring
    --> p q r s : Space  ⊢ ε * ψ ![s, r, p, q] + ψ ![p, q, s, r] = -(ε * ψ ![r, s, p, q] + ψ ![p, q, r, s])
    · rw [a r s, b p q r s]; ring
    --> p q r s : Space
    --> ⊢ ε * ψ ![p, q, r, s] + ψ ![r, s, p, q] = ε * (ε * ψ ![r, s, p, q] + ψ ![p, q, r, s])
    · rcases he with rfl | rfl <;> ring
  have F := BB_f E
  --> F : IsForm Trial (BB E)
  have t := T.trial; have t' := T'.trial
  --> t : Trial ψ;  t' : Trial fun x => ψ (x ∘ ⇑flp)
  have l := fun ε he => (k ε he).trans_eq (by rw [F.linear _ (F.closed ε _ _ t' t) ε _ _ t' t, F.symm _ _ (F.closed ε _ _ t' t) t, F.symm _ _ (F.closed ε _ _ t' t) t', F.linear _ t' ε _ _ t' t, F.linear _ t ε _ _ t' t, BB_p])
  --> l : ∀ (ε : ℝ), ε = 1 ∨ ε = -1 → 0 ≤ ε * (ε * BB E ψ ψ + BB E (fun x => ψ (x ∘ ⇑flp)) ψ) + ((ε * BB E ψ fun x => ψ (x ∘ ⇑flp)) + BB E ψ ψ)
  have : 0 ≤ BB E ψ ψ := by linarith [l 1 (.inl rfl), l (-1) (.inr rfl)]
  rw [BB, form_self] at this; /-> this : 0 ≤ Mo.energy ψ - E * ∫ (x : Config 4), ψ x * ψ x -/ simpa only [sq] using sub_nonneg.1 this
def sp8 (p : Fin 8) : Equiv.Perm (Fin 4) := ⟨fun i => Fin.ofNat 4 (pm p i), ![![0,1,2,3],![1,0,2,3],![0,1,3,2],![1,0,3,2],![2,3,0,1],![2,3,1,0],![3,2,0,1],![3,2,1,0]] p, by revert p; decide, by revert p; /-> ⊢ ∀ (p : Fin 8), Function.RightInverse (![![0, 1, 2, 3], ![1, 0, 2, 3], ![0, 1, 3, 2], ![1, 0, 3, 2], ![2, 3, 0, 1], ![2, 3, 1, 0], ![3, 2, 0, 1], ![3, 2, 1, 0]] p) fun i => Fin.ofNat 4 (pm ↑p ↑i) -/ decide⟩
def s8 (p : ℕ) : Equiv.Perm (Fin 4) := sp8 (Fin.ofNat 8 p)
theorem s8_v : ∀ p < 8, ∀ i, (s8 p i : ℕ) = pm p i := by decide
def A8 (f : Config 4 → ℝ) := lc (range 8) psg fun p x => f (x ∘ (s8 p).symm)
theorem A8_t {f} (h : Trial f) : Trial (A8 f) := lc_t fun _ => h.comp (.perm _)
theorem A8_s (f) {p} (hp : p < 8) (x) : A8 f (x ∘ (s8 p).symm) = psg p * A8 f x := by
  have : ∀ p, ⇑(s8 p).symm = ![![0,1,2,3],![1,0,2,3],![0,1,3,2],![1,0,3,2],![2,3,0,1],![2,3,1,0],![3,2,0,1],![3,2,1,0]] (Fin.ofNat 8 p) := fun _ => rfl
  have v : Fin.ofNat 8 0 = 0 ∧ Fin.ofNat 8 1 = 1 ∧ Fin.ofNat 8 2 = 2 ∧ Fin.ofNat 8 3 = 3 ∧ Fin.ofNat 8 4 = 4 ∧ Fin.ofNat 8 5 = 5 ∧ Fin.ofNat 8 6 = 6 ∧ Fin.ofNat 8 7 = 7 := by decide
  interval_cases p <;> simp only [A8, lc, sum_range_succ, sum_range_zero, this, v, Matrix.cons_val] <;> simp only [c4, Matrix.cons_val] <;> norm_num [psg] <;> ring
theorem BB_lc {E s c g} {f : ℕ → Config 4 → ℝ} (hf : ∀ i ∈ s, Trial (f i)) (hg : Trial g) : BB E (lc s c f) g = ∑ i ∈ s, c i * BB E (f i) g := by
  unfold BB lc
  --> ⊢ form Mo (fun x => ∑ i ∈ s, c i * f i x) g - E * ∫ (x : Config 4), (∑ i ∈ s, c i * f i x) * g x = ∑ i ∈ s, c i * (form Mo (f i) g - E * ∫ (x : Config 4), f i x * g x)
  rw [form_sum (Weight.molecule 2 nuclei) s c hf hg]; simp only [sum_mul, mul_assoc]
  --> ⊢ ∑ i ∈ s, c i * form (molecule 4 2 nuclei) (f i) g - E * ∫ (x : Config 4), ∑ x_1 ∈ s, c x_1 * (f x_1 x * g x) = …
  rw [integral_finsetSum _ fun i hi => by have := hf i hi; fun_prop]; /-> ⊢ … - E * ∑ i ∈ s, ∫ (a : Config 4), c i * (f i a * g a) = … -/ simp only [integral_const_mul, mul_sub, sum_sub_distrib, mul_sum, mul_left_comm]
theorem BB_8 {E f g} (hf : Trial f) (hg : Trial g) : BB E (A8 f) (A8 g) = 8 * ∑ p ∈ range 8, psg p * BB E f fun x => g (x ∘ (s8 p).symm) := by
  have sy := (BB_f E).symm
  --> sy : ∀ (f g : Config 4 → ℝ), Trial f → Trial g → BB E f g = BB E g f
  rw [A8.eq_1 f, BB_lc (fun _ _ => hf.comp (.perm _)) (A8_t hg), sum_congr rfl (g := fun _ => BB E f (A8 g))]
  --> ⊢ ∑ x ∈ range 8, BB E f (A8 g) = 8 * ∑ p ∈ range 8, psg p * BB E f fun x => g (x ∘ ⇑(Equiv.symm (s8 p)))
  · rw [sum_const, sy _ _ hf (A8_t hg), A8, BB_lc (fun _ _ => hg.comp (.perm _)) hf]; /-> ⊢ #(range 8) • ∑ i ∈ range 8, psg i * BB E (fun x => g (x ∘ ⇑(Equiv.symm (s8 i)))) f = … -/ simp [sy _ _ hf (hg.comp (.perm _))]
  --> ⊢ ∀ x ∈ range 8, psg x * BB E (fun x_1 => f (x_1 ∘ ⇑(Equiv.symm (s8 x)))) (A8 g) = BB E f (A8 g)
  · intro p hp
    --> p : ℕ;  hp : p ∈ range 8
    --> ⊢ psg p * BB E (fun x => f (x ∘ ⇑(Equiv.symm (s8 p)))) (A8 g) = BB E f (A8 g)
    rw [← BB_p E (s8 p).symm f]; simp only [A8_s g (mem_range.1 hp)]
    --> ⊢ … = BB E (fun x => f (x ∘ ⇑(Equiv.symm (s8 p)))) fun x => psg p * A8 g x
    rw [sy _ _ (hf.comp (.perm _)) (A8_t hg), sy _ (fun x => _ * _) (hf.comp (.perm _)) (by have := A8_t hg; /-> this : Trial (A8 g)  ⊢ Trial fun x => psg p * A8 g x -/ fun_prop)]
    --> ⊢ (psg p * BB E (A8 g) fun x => f (x ∘ ⇑(Equiv.symm (s8 p)))) = BB E (fun x => psg p * A8 g x) fun x => f (x ∘ ⇑(Equiv.symm (s8 p)))
    simp only [BB, form_const_mul, mul_assoc, integral_const_mul]; /-> ⊢ psg p * ((form Mo (A8 g) …) - E * ∫ (x : Config 4), A8 g x * f (x ∘ ⇑(Equiv.symm (s8 p)))) = (psg p * form Mo (A8 g) …) - E * (psg p * ∫ (a : Config 4), A8 g a * f (a ∘ ⇑(Equiv.symm (s8 p)))) -/ ring
def ax (s : ℕ → ℝ) (i k : ℕ) := if k = 2 then s i else 0
def ug (n : ℕ) := gauss (square 4 (UA n)) (points 4 (ax (Us n)))
theorem uel_eq {n o p} (hA : (square 4 (UA n)).PosDef) (hB : (square 4 (UA o)).PosDef) (hp : p < 8) : BB Eup (ug n) (fun x => ug o (x ∘ (s8 p).symm)) = uel n o p := by
  obtain ⟨hB, e⟩ := permute_tables hB (s8_v p hp) (ax (Us o))
  --> hB : (square 4 fun i j => UA o (pm p i) (pm p j)).PosDef
  --> e : ∀ (x : Fin 4 → Space), gauss (square 4 (UA o)) (points 4 (ax (Us o))) (x ∘ ⇑(Equiv.symm (s8 p))) = gauss (square 4 fun i j => UA o (pm p i) (pm p j)) (points 4 fun i => ax (Us o) (pm p i)) x
  simp only [ug, e]
  --> ⊢ (BB Eup (gauss (square 4 (UA n)) (points 4 (ax (Us n)))) fun x => gauss (square 4 fun i j => UA o (pm p i) (pm p j)) (points 4 fun i => ax (Us o) (pm p i)) x) = uel n o p
  change BB Eup _ (gauss (square 4 (UB p o)) (points 4 (ax fun i => Us o (pm p i)))) = _
  --> ⊢ BB Eup … (gauss (square 4 (UB p o)) (points 4 (ax fun i => Us o (pm p i)))) = uel n o p
  change (square 4 (UB p o)).PosDef at hB
  unfold uel; extract_lets A0 A1 A2 A3 K b m w
  --> A0 A1 A2 A3 K : ℕ → ℕ → ℝ;  b m w : ℕ → ℝ
  --> ⊢ … = Real.exp (∑ i ∈ range 4, (Us n i - Us o (pm p i)) * w i) * √(Real.pi ^ 4 / (A0 0 0 * A1 1 1 * A2 2 2 * A3 3 3)) ^ 3 * (∑ i ∈ range 4, (3 * ∑ j ∈ range 4, UA n i j * ∑ l ∈ range 4, K j l * UB p o i l - 2 * w i ^ 2) + (∑ i ∈ range 4, (∑ j ∈ range i, ainv (K i i - K i j - K j i + K j j) ((m i - m j) ^ 2) - (7 * ainv (K i i) ((m i - zc 0) ^ 2) + 3 * ainv (K i i) ((m i - zc 1) ^ 2))) + 10) - Eup)
  obtain ⟨e1, e2, e3, e4⟩ := of_tables hA hB (ax (Us n)) (ax fun i => Us o (pm p i)) A0 K (ax m) rfl rfl (by
    --> ⊢ ax m = fun i k => ∑ j ∈ range 4, K i j * ∑ l ∈ range 4, (UA n j l * ax (Us n) l k + UB p o j l * ax (fun i => Us o (pm p i)) l k)
    ext i k; unfold ax; split; rfl; /-> i k : ℕ;  h✝ : ¬k = 2  ⊢ 0 = ∑ x ∈ range 4, K i x * ∑ x_1 ∈ range 4, (UA n x x_1 * 0 + UB p o x x_1 * 0) -/ simp)
  --> e1 : (square 4 (UA n) + square 4 (UB p o))⁻¹ = square 4 K
  --> e2 : centre (square 4 (UA n)) (square 4 (UB p o)) (points 4 (ax (Us n))) (points 4 (ax fun i => Us o (pm p i))) = points 4 (ax m)
  --> e3 : overlap (square 4 (UA n)) (square 4 (UB p o)) (points 4 (ax (Us n))) (points 4 (ax fun i => Us o (pm p i))) = Real.exp (∑ i ∈ range 4, ∑ k ∈ range 3, (ax (Us n) i k - ax (fun i => Us o (pm p i)) i k) * ∑ j ∈ range 4, UA n i j * (ax m j k - ax (Us n) j k)) * √(Real.pi ^ 4 / ∏ k ∈ range 4, eliminate A0 k k k) ^ 3
  --> e4 : ∀ (i : Fin 4), kineticRatio (square 4 (UA n)) (square 4 (UB p o)) (points 4 (ax (Us n))) (points 4 (ax fun i => Us o (pm p i))) i = 3 * ∑ j ∈ range 4, UA n (↑i) j * ∑ l ∈ range 4, K j l * UB p o (↑i) l - 2 * ∑ k ∈ range 3, (∑ j ∈ range 4, UA n (↑i) j * (ax m j k - ax (Us n) j k)) ^ 2
  have d : ∏ k ∈ range 4, eliminate A0 k k k = A0 0 0 * A1 1 1 * A2 2 2 * A3 3 3 := by simp only [prod_range_succ, prod_range_zero, one_mul]; /-> ⊢ eliminate A0 0 0 0 * eliminate A0 1 1 1 * eliminate A0 2 2 2 * eliminate A0 3 3 3 = A0 0 0 * A1 1 1 * A2 2 2 * A3 3 3 -/ rfl
  rw [BB, form_gauss (Weight.molecule 2 nuclei) hA hB, integral_gauss_mul hA hB, avg_molecule (hA.add hB).inv, e1, e2, e3, d, nrep, mul_comm Eup, ← mul_sub]
  simp only [e4, ainv_eq]
  have wi : ∀ i, w i = ∑ j ∈ range 4, UA n i j * (m j - Us n j) := fun _ => rfl
  clear_value w m b K A3 A2 A1 A0
  have io : ∀ (i : Fin 4) (f : ℕ → ℝ), ∑ j ∈ range i, f j = ∑ j ∈ Iio i, f j := fun i f => by rw [← Nat.Iio_eq_range, ← Fin.map_valEmbedding_Iio, sum_map]; /-> i : Fin 4;  f : ℕ → ℝ  ⊢ ∑ x < i, f (Fin.valEmbedding x) = ∑ j < i, f ↑j -/ rfl
  congr 2
  --> ⊢ Real.exp (∑ i ∈ range 4, ∑ k ∈ range 3, (ax (Us n) i k - ax (fun i => Us o (pm p i)) i k) * ∑ j ∈ range 4, UA n i j * (ax m j k - ax (Us n) j k)) = …
  · simp [wi, ax, sum_range_succ _ 2, sum_range_succ _ 1]
  congr 1
  --> ⊢ ∑ x, (3 * ∑ j ∈ range 4, UA n (↑x) j * ∑ l ∈ range 4, K j l * UB p o (↑x) l - 2 * ∑ k ∈ range 3, (∑ j ∈ range 4, UA n (↑x) j * (ax m j k - ax (Us n) j k)) ^ 2) / (molecule 4 2 nuclei).mass x = …
  · conv_rhs => rw [sum_range]
    --> ⊢ … = ∑ i, (3 * ∑ j ∈ range 4, UA n (↑i) j * ∑ l ∈ range 4, K j l * UB p o (↑i) l - 2 * w ↑i ^ 2)
    simp [wi, ax, sum_range_succ _ 2, sum_range_succ _ 1, molecule]
  · rw [sum_range]; simp only [io, nsq3]; simp [nuc_e, square, points, ax, nu, sq]
theorem upper (h : Up.Facts) : quantity < Eup := by
  have pd : ∀ n < nU, (square 4 (UA n)).PosDef := fun n hn => posDef_square (by norm_num) (h.1 n hn).2 (h.1 n hn).1
  have t : ∀ n < nU, Trial (ug n) := fun n hn => trial_gauss (pd n hn) _
  have t8 : ∀ n ∈ range nU, Trial (A8 (ug n)) := fun n hn => A8_t (t n (mem_range.1 hn))
  have T : Trial (lc (range nU) Uc fun n => A8 (ug n)) := Trial.sum _ fun n hn => by have := t8 n hn; /-> n : ℕ;  hn : n ∈ range nU;  this : Trial (A8 (ug n))  ⊢ Trial fun x => Uc n * (fun n => A8 (ug n)) n x -/ fun_prop
  have ex : ∀ p < 8, ∀ x, lc (range nU) Uc (fun n => A8 (ug n)) (x ∘ (s8 p).symm) = psg p * lc (range nU) Uc (fun n => A8 (ug n)) x := fun p hp x => by simp only [lc, A8_s _ hp, mul_sum, mul_left_comm]
  have P : Pauli 2 (lc (range nU) Uc fun n => A8 (ug n)) := fun i j a b x => by
    --> i j : Fin 4;  a : i ≠ j;  b : ↑i < 2 ↔ ↑j < 2;  x : Fin 4 → Space
    --> ⊢ lc (range nU) Uc (fun n => A8 (ug n)) (x ∘ ⇑(Equiv.swap i j)) = -lc (range nU) Uc (fun n => A8 (ug n)) x
    obtain k | k : Equiv.swap i j = (s8 1).symm ∨ Equiv.swap i j = (s8 2).symm := by revert i j; /-> ⊢ ∀ (i j : Fin 4), i ≠ j → (↑i < 2 ↔ ↑j < 2) → … -/ decide
    all_goals rw [k, ex _ (by simp)]; simp [psg]
  refine (regular_molecule 4 2 nuclei).groundEnergy_lt ((smoothable_pauli 2).admits T P) ?_
  --> ⊢ (molecule 4 2 nuclei).energy (lc (range nU) Uc fun n => A8 (ug n)) < Eup * ∫ (x : Config 4), lc (range nU) Uc (fun n => A8 (ug n)) x ^ 2
  rw [← form_self, ← sub_neg]; simp only [sq]; rw [← BB, BB_lc t8 T]
  --> ⊢ ∑ i ∈ range nU, Uc i * BB Eup (A8 (ug i)) (lc (range nU) Uc fun n => A8 (ug n)) < 0
  have sy := (BB_f Eup).symm
  --> sy : ∀ (f g : Config 4 → ℝ), Trial f → Trial g → BB Eup f g = BB Eup g f
  rw [sum_congr rfl fun n hn => by rw [sy _ _ (t8 n hn) T, BB_lc t8 (t8 n hn), mul_sum]]
  --> ⊢ ∑ n ∈ range nU, ∑ i ∈ range nU, Uc n * (Uc i * BB Eup (A8 (ug i)) (A8 (ug n))) < 0
  have u : ∀ n < nU, ∀ o < nU, Uc n * Uc o * BB Eup (A8 (ug n)) (A8 (ug o)) = 8 * u8 n o := fun n hn o ho => by
    --> n : ℕ;  hn : n < nU;  o : ℕ;  ho : o < nU
    --> ⊢ Uc n * Uc o * BB Eup (A8 (ug n)) (A8 (ug o)) = 8 * u8 n o
    rw [BB_8 (t n hn) (t o ho), u8, sum_congr rfl fun p hp => by rw [uel_eq (pd n hn) (pd o ho) (mem_range.1 hp)]]; /-> ⊢ Uc n * Uc o * (8 * ∑ p ∈ range 8, psg p * uel n o p) = 8 * (Uc n * Uc o * ∑ p ∈ range 8, psg p * uel n o p) -/ ring
  have k : ∀ N ≤ nU, ∑ n ∈ range N, ∑ o ∈ range N, Uc n * (Uc o * BB Eup (A8 (ug o)) (A8 (ug n))) = 8 * ∑ n ∈ range N, (2 * ∑ o ∈ range n, u8 n o + u8 n n) := fun N => by
    --> N : ℕ
    --> ⊢ N ≤ nU → ∑ n ∈ range N, ∑ o ∈ range N, Uc n * (Uc o * BB Eup (A8 (ug o)) (A8 (ug n))) = 8 * ∑ n ∈ range N, (2 * ∑ o ∈ range n, u8 n o + u8 n n)
    induction N with
    --> ⊢ 0 ≤ nU → ∑ n ∈ range 0, ∑ o ∈ range 0, … = 8 * ∑ n ∈ range 0, …
    | zero => simp
    | succ N ih =>
      --> ih : N ≤ nU → ∑ n ∈ range N, ∑ o ∈ range N, Uc n * (Uc o * BB Eup (A8 (ug o)) (A8 (ug n))) = 8 * ∑ n ∈ range N, (2 * ∑ o ∈ range n, u8 n o + u8 n n)
      --> ⊢ N + 1 ≤ nU → ∑ n ∈ range (N + 1), ∑ o ∈ range (N + 1), … = 8 * ∑ n ∈ range (N + 1), …
      intro l
      --> l : N + 1 ≤ nU
      have := ih (by omega)
      --> this : ∑ n ∈ range N, ∑ o ∈ range N, Uc n * (Uc o * BB Eup (A8 (ug o)) (A8 (ug n))) = 8 * ∑ n ∈ range N, (2 * ∑ o ∈ range n, u8 n o + u8 n n)
      have e : ∑ o ∈ range N, (Uc o * (Uc N * BB Eup (A8 (ug N)) (A8 (ug o))) + Uc N * (Uc o * BB Eup (A8 (ug o)) (A8 (ug N)))) = 16 * ∑ o ∈ range N, u8 N o := by
        rw [mul_sum]; refine sum_congr rfl fun o ho => ?_
        --> o : ℕ;  ho : o ∈ range N
        --> ⊢ Uc o * (Uc N * BB Eup (A8 (ug N)) (A8 (ug o))) + Uc N * (Uc o * BB Eup (A8 (ug o)) (A8 (ug N))) = 16 * u8 N o
        have ho := (mem_range.1 ho).trans l
        --> ho : o < nU
        rw [sy _ _ (A8_t (t o ho)) (A8_t (t N l))]; /-> ⊢ Uc o * (Uc N * BB Eup (A8 (ug N)) (A8 (ug o))) + Uc N * (Uc o * BB Eup (A8 (ug N)) (A8 (ug o))) = 16 * u8 N o -/ linarith [u N l o ho]
      simp only [sum_range_succ, sum_add_distrib] at this e ⊢; linarith [u N l N l]
  rw [k _ le_rfl]; /-> ⊢ 8 * ∑ n ∈ range nU, (2 * ∑ o ∈ range n, u8 n o + u8 n n) < 0 -/ linarith [h.2.1]
end L
end
end

-- Module Main
def Main.Facts : Prop :=
  (((-(49.9299521 : ℝ)) ≤ (Numerics.«Elow»)) ∧ ((Numerics.«Eup») ≤ (-(49.92684 : ℝ)))) ∧
  True
theorem Facts.Orb (h : _root_.Facts) : Orb.Facts :=
  ⟨h.1, h.2.1, trivial⟩
theorem Facts.One (h : _root_.Facts) : One.Facts :=
  ⟨h.2.2.1, h.2.2.2.1, h.2.2.2.2.1, h.2.2.2.2.2.1, trivial⟩
theorem Facts.Eri (h : _root_.Facts) : Eri.Facts :=
  ⟨h.2.2.2.2.2.2.1, h.2.2.2.2.2.2.2.1, h.2.2.2.2.2.2.2.2.1, h.2.2.2.2.2.2.2.2.2.1, trivial⟩
theorem Facts.Tl (h : _root_.Facts) : Tl.Facts :=
  ⟨h.2.2.2.2.2.2.2.2.2.2.1, trivial⟩
theorem Facts.Low (h : _root_.Facts) : Low.Facts := …  -- left out, as it's much like another proof
theorem Facts.Up (h : _root_.Facts) : Up.Facts :=
  ⟨h.2.2.2.2.2.2.2.2.2.2.2.2.2.2.2.2.2.2.2.2.2.2.2.2.2.1, h.2.2.2.2.2.2.2.2.2.2.2.2.2.2.2.2.2.2.2.2.2.2.2.2.2.2.1, trivial⟩
theorem Facts.Main (h : _root_.Facts) : Main.Facts :=
  ⟨h.2.2.2.2.2.2.2.2.2.2.2.2.2.2.2.2.2.2.2.2.2.2.2.2.2.2.2.1, trivial⟩
section
open L Numerics in
theorem main : Facts → Claim (-49.9299521) ∧ ¬Claim (-49.92684) := fun h =>
  ⟨h.Main.1.1.trans (lower fun ψ ε S T => by
    --> ⊢ Elow * ip ψ ψ ≤ Mo.energy ψ
    rw [S.energy T]; /-> ⊢ Elow * ip ψ ψ ≤ 4 * (h1 (pot 4 7 3) ψ + vv ψ + vv (ps ψ) / 2) - 6 * ip ψ ψ -/ linarith [low_main h.Orb h.One h.Eri h.Tl h.Low S T]),
   not_le.2 ((upper h.Up).trans_le h.Main.1.2)⟩
end
```
